# LiNaB⁺: inverse square: bounds proved in Lean

## Problem

I want rigorous lower and upper bounds on the electrons' inverse square distance from a nucleus in the ground state of the ion LiNaB⁺ (SMILES [Li][B+][Na]). That is the mean of Σ 1/rᵢ², where rᵢ is electron i's distance from the lithium nucleus at (0, 0, -6.578), in bohr⁻². The Hamiltonian is the nonrelativistic Coulomb one, with fixed point nuclei, whose positions the Lean file below gives in bohr. If the lowest level is degenerate, I want the least value over its real wave functions.

## Result

The exact value is between 0 and 51.76228.

## The claim in Lean 4

```lean
import Mathlib

open MeasureTheory

abbrev Space := EuclideanSpace ℝ (Fin 3)

/-- `N` quantum particles: their masses, their potential energy, and a condition on their wave function. -/
structure Particles (N : ℕ) where
  mass : Fin N → ℝ
  potential : (Fin N → Space) → ℝ
  Allowed : ((Fin N → Space) → ℝ) → Prop

def Particles.IsState {N : ℕ} (S : Particles N) (ψ : (Fin N → Space) → ℝ) : Prop :=
  ContDiff ℝ (⊤ : ℕ∞) ψ ∧ HasCompactSupport ψ ∧ S.Allowed ψ ∧ ∫ x, ψ x ^ 2 = 1

noncomputable def kinetic {N : ℕ} (mass : Fin N → ℝ) (ψ : (Fin N → Space) → ℝ)
    (x : Fin N → Space) : ℝ :=
  ∑ i, ∑ k, fderiv ℝ ψ x (Pi.single i (EuclideanSpace.single k 1)) ^ 2 / (2 * mass i)

noncomputable def Particles.energy {N : ℕ} (S : Particles N) (ψ : (Fin N → Space) → ℝ) : ℝ :=
  ∫ x, (kinetic S.mass ψ x + S.potential x * ψ x ^ 2)

noncomputable def Particles.groundEnergy {N : ℕ} (S : Particles N) : ℝ :=
  sInf (S.energy '' {ψ | S.IsState ψ})

/-- The Pauli principle for electrons, of which the first `up` have spin up and the rest spin down. -/
def Pauli {N : ℕ} (up : ℕ) (ψ : (Fin N → Space) → ℝ) : Prop :=
  ∀ i j : Fin N, i ≠ j → (i.val < up ↔ j.val < up) → ∀ x, ψ (x ∘ Equiv.swap i j) = -ψ x

/-- The Coulomb energy of electrons at `x`, among nuclei given as (charge, position). -/
noncomputable def coulomb {N : ℕ} (nuclei : List (ℝ × Space)) (x : Fin N → Space) : ℝ :=
  ∑ i, ((∑ j ∈ Finset.Iio i, 1 / ‖x i - x j‖) - (nuclei.map fun n => n.1 / ‖x i - n.2‖).sum)

/-- The Coulomb repulsion of the nuclei, with each pair counted once. -/
noncomputable def nuclearRepulsion : List (ℝ × Space) → ℝ
  | [] => 0
  | n :: rest => (rest.map fun m => n.1 * m.1 / ‖n.2 - m.2‖).sum + nuclearRepulsion rest

/-- `N` electrons, `up` of them with spin up, among fixed nuclei. -/
noncomputable def molecule (N up : ℕ) (nuclei : List (ℝ × Space)) : Particles N where
  mass _ := 1
  potential x := coulomb nuclei x + nuclearRepulsion nuclei
  Allowed := Pauli up

/-- The same particles, with a further condition on their wave function. -/
def Particles.restrict {N : ℕ} (S : Particles N) (P : ((Fin N → Space) → ℝ) → Prop) : Particles N :=
  { S with Allowed := fun ψ => S.Allowed ψ ∧ P ψ }

/-- The same particles, with `V` added to their potential energy. -/
def Particles.perturb {N : ℕ} (S : Particles N) (V : (Fin N → Space) → ℝ) : Particles N :=
  { S with potential := fun x => S.potential x + V x }

/-- The energy levels, by the min-max principle. They are counted from 0, with multiplicity. -/
noncomputable def Particles.level {N : ℕ} (S : Particles N) (k : ℕ) : ℝ :=
  sInf {E | ∃ ψ : Fin (k + 1) → (Fin N → Space) → ℝ, ∀ c : Fin (k + 1) → ℝ, ∑ a, c a ^ 2 = 1 →
    S.IsState (∑ a, c a • ψ a) ∧ S.energy (∑ a, c a • ψ a) ≤ E}

noncomputable def mean {N : ℕ} (f ψ : (Fin N → Space) → ℝ) : ℝ :=
  ∫ x, f x * ψ x ^ 2

/-- The value of `A` in the ground state, or its least value if there are several: the lower limit of
`A ψ` as the energy of `ψ` tends to the lowest. -/
noncomputable def Particles.groundValue {N : ℕ} (S : Particles N) (A : ((Fin N → Space) → ℝ) → ℝ) : ℝ :=
  sSup {a | ∃ ε > 0, ∀ ψ, S.IsState ψ → S.energy ψ ≤ S.groundEnergy + ε → a ≤ A ψ}

noncomputable def nuclei : List (ℝ × Space) :=
  [(3, !₂[0, 0, -6.578]), (5, !₂[0, 0, -2.202]), (11, !₂[0, 0, 2.795])]

noncomputable def quantity : ℝ :=
  (molecule 18 9 nuclei).groundValue (mean fun x => ∑ i, 1 / ‖x i - !₂[0, 0, -6.578]‖ ^ 2)

def Claim (bound : ℝ) : Prop :=
  bound ≤ quantity
```

## Numerical facts

These assertions were checked in ball arithmetic. The proof assumes them, as the proposition `Facts` about exact real numbers, with their definitions in the namespace `Numerics`. A body of `...` stands for an array in the certificate.

```python
def nk(f: Nat) -> Nat: ...
def kn(f: Nat, k: Nat) -> Real: ...
def co(f: Nat, k: Nat) -> Real: ...
def mm(l: Nat, n: Nat) -> Real: ...
def g1(i: Nat) -> Real: ...
def g2(i: Nat) -> Real: ...
def g3(i: Nat) -> Real: ...
def gx(i: Nat) -> Real: ...
def zz(f: Nat, i: Nat) -> Real: ...
def sz(i: Nat) -> Nat: ...
def mu() -> Real: ...
def T(p: Nat, f: Nat, s: Real) -> Real:
    return sum(co(f,k)*max(kn(f,k)-s,0)**p for k in range(nk(f)))
def hw(a: Real, b: Real) -> Real:
    return (b-a)/2
def md(a: Real, b: Real) -> Real:
    return (a+b)/2
def Tc(p: Nat, f: Nat, a: Real, b: Real) -> Real:
    return T(p,f,md(a**2,b**2))
def e1(f: Nat, a: Real, b: Real) -> Real:
    u = a**2
    v = b**2
    return hw(u,v)*(abs(sum((co(f,k) if u<kn(f,k) else 0) for k in range(nk(f))))+sum((abs(co(f,k)) if u<kn(f,k) and kn(f,k)<v else 0) for k in range(nk(f))))
def e2(f: Nat, a: Real, b: Real) -> Real:
    return 2*(abs(Tc(1,f,a,b))+e1(f,a,b))*hw(a**2,b**2)
def e3(f: Nat, a: Real, b: Real) -> Real:
    return 3*(abs(Tc(2,f,a,b))+e2(f,a,b))*hw(a**2,b**2)
def me(a: Real, e: Real, b: Real, f: Real) -> Real:
    return abs(a)*f+e*(abs(b)+f)
def pk(l: Nat, k: Nat) -> Real:
    return ((1 if k==0 else 0) if l==0 else (1 if k==1 else 0) if l==1 else (-1/2 if k==0 else 3/2 if k==2 else 0) if l==2 else (-3/2 if k==1 else 5/2 if k==3 else 0) if l==3 else (3/8 if k==0 else -30/8 if k==2 else 35/8 if k==4 else 0))
def Pl(l: Nat, c: Real) -> Real:
    return pk(l,0)+pk(l,1)*c+pk(l,2)*c**2+pk(l,3)*c**3+pk(l,4)*c**4
def Pr(l: Nat, c: Real, h: Real) -> Real:
    return abs(pk(l,1)+2*pk(l,2)*c+3*pk(l,3)*c**2+4*pk(l,4)*c**3)*h**1+abs(pk(l,2)+3*pk(l,3)*c+6*pk(l,4)*c**2)*h**2+abs(pk(l,3)+4*pk(l,4)*c)*h**3+abs(pk(l,4))*h**4
def fT(g: Real, w: Real) -> Real:
    return ((g+(0.5*w))+0.00000025)
def fTE(g: Real, g_e: Real, w: Real, w_e: Real) -> Real:
    return ((g_e+me(0.5,0,w,w_e))+0)
def fA(t: Real, r: Real, g: Real) -> Real:
    return (t-(((6*r)*r)*g))
def fAE(t: Real, t_e: Real, r: Real, r_e: Real, g: Real, g_e: Real) -> Real:
    return (t_e+me(((6*r)*r),me((6*r),me(6,0,r,r_e),r,r_e),g,g_e))
def fB(r: Real, g: Real, h: Real, w: Real) -> Real:
    return ((r*r)*(((((12*r)*r)*h)-(15*g))-(2*w)))
def fBE(r: Real, r_e: Real, g: Real, g_e: Real, h: Real, h_e: Real, w: Real, w_e: Real) -> Real:
    return me((r*r),me(r,r_e,r,r_e),(((((12*r)*r)*h)-(15*g))-(2*w)),((me(((12*r)*r),me((12*r),me(12,0,r,r_e),r,r_e),h,h_e)+me(15,0,g,g_e))+me(2,0,w,w_e)))
def fC(r: Real, u: Real, m: Real, g: Real, w: Real) -> Real:
    return ((r*((r*(u+m))-(3*(g+w))))-1)
def fCE(r: Real, r_e: Real, u: Real, u_e: Real, m: Real, m_e: Real, g: Real, g_e: Real, w: Real, w_e: Real) -> Real:
    return (me(r,r_e,((r*(u+m))-(3*(g+w))),(me(r,r_e,(u+m),(u_e+m_e))+me(3,0,(g+w),(g_e+w_e))))+0)
def fF(r: Real, p: Real) -> Real:
    return ((r*r)*p)
def fFE(r: Real, r_e: Real, p: Real, p_e: Real) -> Real:
    return me((r*r),me(r,r_e,r,r_e),p,p_e)
def m0(a: Real, b: Real, c: Real, t: Real, r: Real, z: Real, d: Real) -> Real:
    return (((4*a)*(((c+t)-z)-(r*d)))-((b-(2*z))*(b-(2*z))))
def m0E(a: Real, a_e: Real, b: Real, b_e: Real, c: Real, c_e: Real, t: Real, t_e: Real, r: Real, r_e: Real, z: Real, z_e: Real, d: Real, d_e: Real) -> Real:
    return (me((4*a),me(4,0,a,a_e),(((c+t)-z)-(r*d)),(((c_e+t_e)+z_e)+me(r,r_e,d,d_e)))+me((b-(2*z)),(b_e+me(2,0,z,z_e)),(b-(2*z)),(b_e+me(2,0,z,z_e))))
def m1(a: Real, b: Real, c: Real, f: Real, r: Real, z: Real, d: Real, y: Real) -> Real:
    return (((4*a)*(((c-z)-(r*d))-(((2*r)*y)*f)))-((b-(2*z))*(b-(2*z))))
def m1E(a: Real, a_e: Real, b: Real, b_e: Real, c: Real, c_e: Real, f: Real, f_e: Real, r: Real, r_e: Real, z: Real, z_e: Real, d: Real, d_e: Real, y: Real, y_e: Real) -> Real:
    return (me((4*a),me(4,0,a,a_e),(((c-z)-(r*d))-(((2*r)*y)*f)),(((c_e+z_e)+me(r,r_e,d,d_e))+me(((2*r)*y),me((2*r),me(2,0,r,r_e),y,y_e),f,f_e)))+me((b-(2*z)),(b_e+me(2,0,z,z_e)),(b-(2*z)),(b_e+me(2,0,z,z_e))))
def m2(a: Real, b: Real, f: Real, r: Real, z: Real, y: Real, d: Real, x: Real) -> Real:
    return (((2*(b-(2*z)))*y)-((4*a)*((y+(r*d))+(x*f))))
def m2E(a: Real, a_e: Real, b: Real, b_e: Real, f: Real, f_e: Real, r: Real, r_e: Real, z: Real, z_e: Real, y: Real, y_e: Real, d: Real, d_e: Real, x: Real, x_e: Real) -> Real:
    return (me((2*(b-(2*z))),me(2,0,(b-(2*z)),(b_e+me(2,0,z,z_e))),y,y_e)+me((4*a),me(4,0,a,a_e),((y+(r*d))+(x*f)),((y_e+me(r,r_e,d,d_e))+me(x,x_e,f,f_e))))
def m3(a: Real, y: Real, d: Real) -> Real:
    return (0-(4*((a*d)+(y*y))))
def m3E(a: Real, a_e: Real, y: Real, y_e: Real, d: Real, d_e: Real) -> Real:
    return (0+me(4,0,((a*d)+(y*y)),(me(a,a_e,d,d_e)+me(y,y_e,y,y_e))))
def fD(a: Real, r: Real, x: Real) -> Real:
    return (((a-r)*(a-r))+(((2*a)*r)*x))
def fDE(a: Real, a_e: Real, r: Real, r_e: Real, x: Real, x_e: Real) -> Real:
    return (me((a-r),(a_e+r_e),(a-r),(a_e+r_e))+me(((2*a)*r),me((2*a),me(2,0,a,a_e),r,r_e),x,x_e))
def fV(a: Real, r: Real, x: Real, g: Real, w: Real, q: Real) -> Real:
    return (q*(w+((((g*r)*((r-a)+(a*x)))*q)*q)))
def fVE(a: Real, a_e: Real, r: Real, r_e: Real, x: Real, x_e: Real, g: Real, g_e: Real, w: Real, w_e: Real, q: Real, q_e: Real) -> Real:
    return me(q,q_e,(w+((((g*r)*((r-a)+(a*x)))*q)*q)),(w_e+me((((g*r)*((r-a)+(a*x)))*q),me(((g*r)*((r-a)+(a*x))),me((g*r),me(g,g_e,r,r_e),((r-a)+(a*x)),((r_e+a_e)+me(a,a_e,x,x_e))),q,q_e),q,q_e)))
def ode(i: Nat) -> Real:
    lo = g1(i)
    hi = g1(i+1)
    r = md(lo,hi)
    r_e = hw(lo,hi)
    g = Tc(3,0,lo,hi)
    g_e = e3(0,lo,hi)
    gp = Tc(2,0,lo,hi)
    gp_e = e2(0,lo,hi)
    gq = Tc(1,0,lo,hi)
    gq_e = e1(0,lo,hi)
    w = Tc(2,1,lo,hi)
    w_e = e2(1,lo,hi)
    wp = Tc(1,1,lo,hi)
    wp_e = e1(1,lo,hi)
    u = Tc(1,2,lo,hi)
    u_e = e1(2,lo,hi)
    p = Tc(1,3,lo,hi)
    p_e = e1(3,lo,hi)
    z0 = md(zz(0,i),zz(0,i+1))
    z0_e = abs(hw(zz(0,i),zz(0,i+1)))
    d0 = (zz(0,i+1)-zz(0,i))/(hi-lo)
    z1 = md(zz(1,i),zz(1,i+1))
    z1_e = abs(hw(zz(1,i),zz(1,i+1)))
    d1 = (zz(1,i+1)-zz(1,i))/(hi-lo)
    z2 = md(zz(2,i),zz(2,i+1))
    z2_e = abs(hw(zz(2,i),zz(2,i+1)))
    d2 = (zz(2,i+1)-zz(2,i))/(hi-lo)
    z3 = md(zz(3,i),zz(3,i+1))
    z3_e = abs(hw(zz(3,i),zz(3,i+1)))
    d3 = (zz(3,i+1)-zz(3,i))/(hi-lo)
    t = fT(g,w)
    t_e = fTE(g,g_e,w,w_e)
    a = fA(t,r,gp)
    a_e = fAE(t,t_e,r,r_e,gp,gp_e)
    b = fB(r,gp,gq,wp)
    b_e = fBE(r,r_e,gp,gp_e,gq,gq_e,wp,wp_e)
    c = fC(r,u,mu(),g,w)
    c_e = fCE(r,r_e,u,u_e,mu(),0,g,g_e,w,w_e)
    f = fF(r,p)
    f_e = fFE(r,r_e,p,p_e)
    n0 = m0(a,b,c,t,r,z0,d0)
    n0_e = m0E(a,a_e,b,b_e,c,c_e,t,t_e,r,r_e,z0,z0_e,d0,0)
    n1 = m1(a,b,c,f,r,z1,d1,z2)
    n1_e = m1E(a,a_e,b,b_e,c,c_e,f,f_e,r,r_e,z1,z1_e,d1,0,z2,z2_e)
    n2 = m2(a,b,f,r,z1,z2,d2,z3)
    n2_e = m2E(a,a_e,b,b_e,f,f_e,r,r_e,z1,z1_e,z2,z2_e,d2,0,z3,z3_e)
    n3 = m3(a,z2,d3)
    n3_e = m3E(a,a_e,z2,z2_e,d3,0)
    return min(min(w-w_e+0.000001,t-t_e),min(a-a_e,min(n0-n0_e,min(n1-n1_e,(n1-n1_e)*(n3-n3_e)-(abs(n2)+n2_e)**2))))
@table(sz(0),5)
def Pc(k: Nat, l: Nat) -> Real:
    return Pl(l,1-md(gx(k),gx(k+1)))
@table(sz(0),5)
def Pe(k: Nat, l: Nat) -> Real:
    return Pr(l,1-md(gx(k),gx(k+1)),hw(gx(k),gx(k+1)))
def nv(a: Real, r: Real, re: Real, x: Real, xe: Real, g: Real, ge: Real, w: Real, we: Real) -> Real:
    d = fD(a,r,x)
    e = fDE(a,0,r,re,x,xe)
    u = 1/sqrt(d+e)
    v = 1/sqrt(max(d-e,0.0001))
    return fV(a,r,x,g,w,md(u,v))+fVE(a,0,r,re,x,xe,g,ge,w,we,md(u,v),hw(u,v))
@table(sz(2),5,10)
def Fc(i: Nat, l: Nat, n: Nat) -> Real:
    return Tc(1,4+10*l+n,g3(i),g3(i+1))
@table(sz(2),5,10)
def Fe(i: Nat, l: Nat, n: Nat) -> Real:
    return e1(4+10*l+n,g3(i),g3(i+1))
@table(sz(3))
def ub(i: Nat) -> Real:
    return Tc(1,2,g2(i),g2(i+1))+e1(2,g2(i),g2(i+1))+sum((abs(Tc(1,4+10*l+n,g2(i),g2(i+1)))+e1(4+10*l+n,g2(i),g2(i+1)))**2 for l in range(5) for n in range(10))/2
def pot(i: Nat) -> Real:
    lo = g2(i)
    hi = g2(i+1)
    g = Tc(3,0,lo,hi)
    g_e = e3(0,lo,hi)
    w = Tc(2,1,lo,hi)
    w_e = e2(1,lo,hi)
    @table(5)
    def uc(l: Nat) -> Real:
        return sum(mm(l,n)*Tc(1,4+10*l+n,lo,hi) for n in range(10))
    @table(5)
    def ue(l: Nat) -> Real:
        return sum(me(mm(l,n),0,Tc(1,4+10*l+n,lo,hi),e1(4+10*l+n,lo,hi)) for n in range(10))
    def v(a: Real, k: Nat) -> Real:
        return nv(a,md(lo,hi),hw(lo,hi),md(gx(k),gx(k+1)),hw(gx(k),gx(k+1)),g,g_e,w,w_e)
    return sum((0 if ub(i)+5*v(4.376,k)+11*v(9.373,k) <= sum(uc(l)*Pc(k,l) for l in range(5))-sum(me(uc(l),ue(l),Pc(k,l),Pe(k,l)) for l in range(5)) else real(1)) for k in range(sz(0)))
@table(sz(2)+1)
def ga(i: Nat) -> Real:
    return T(3,0,g3(i)**2)
@table(sz(2))
def gb(i: Nat) -> Real:
    return T(3,0,g3(i)**2-1/1073741824)
@table(sz(2))
def wl(i: Nat) -> Real:
    return max(Tc(2,1,g3(i),g3(i+1))-e2(1,g3(i),g3(i+1))+0.000001,0)
def pair(i: Nat, j: Nat) -> Real:
    al = wl(i)+wl(j)+(ga(i+1)+ga(j+1))/2
    A = (g3(j+1)-g3(i))**2
    be = (gb(i)-ga(j))/(g3(j)**2-(g3(i)**2-1/1073741824))*(g3(i+1)+g3(j+1))**2/2*A
    Bl = 2*g3(i)*g3(j)
    Bh = 2*g3(i+1)*g3(j+1)
    @table(5)
    def kc(l: Nat) -> Real:
        return sum(Fc(i,l,n)*Fc(j,l,n) for n in range(10))
    @table(5)
    def ka(l: Nat) -> Real:
        return abs(kc(l))
    ke = sum(me(Fc(i,l,n),Fe(i,l,n),Fc(j,l,n),Fe(j,l,n)) for l in range(5) for n in range(10))
    return sum((0 if sqrt(A+Bh*gx(k+1))*max(sum(kc(l)*Pc(k,l)+ka(l)*Pe(k,l) for l in range(5))+ke,0)+be/(A+Bl*gx(k)) <= al else real(1)) for k in range(sz(0)))
assert gx(0)==0 and gx(sz(0))==2 and all(gx(i)<gx(i+1) for i in range(sz(0)))
assert g1(0)==0 and g1(sz(1))==69/16 and all(g1(i)<g1(i+1) for i in range(sz(1)))
assert g3(0)==0 and g3(sz(2))==69/16 and all(g3(i)<g3(i+1) for i in range(sz(2)))
assert g2(0)==0 and g2(sz(3))==69/16 and all(g2(i)<g2(i+1) for i in range(sz(3)))
assert all(kn(f,k)<=(69/16)**2 for f in range(54) for k in range(nk(f)))
assert all(0<=co(0,k) for k in range(nk(0)))
assert 1<=mu()*(69/16)**2
assert 0<=zz(0,sz(1)) and 0<zz(1,sz(1)) and (69/16*zz(2,sz(1)))**2<=69/16*zz(1,sz(1))*(zz(3,sz(1))+1)
assert show(18*(mu()+0.000361)+sum(mm(l,n)**2 for l in range(5) for n in range(10))/2+2*sum((g1(i+1)-g1(i))*(g1(i+1)*(abs(Tc(1,3,g1(i),g1(i+1)))+e1(3,g1(i),g1(i+1))))**2 for i in range(sz(1))))<51.76228
assert all(ga(i)*g3(i+1)<=wl(i)*(69/16-g3(i+1)) for i in range(sz(2)))
assert all(0<ode(i) for i in range(sz(1)))
assert all(pot(i)<=0 for i in range(sz(3)))
assert all(pair(i,j)<=0 for j in range(sz(2)) for i in range(j+1))
```

The certificate's arrays, by value or by size: nk: 54; kn: 54 × 640; co: 54 × 640; mm: 5 × 10; g1: 480001; g2: 30001; g3: 2601; gx: 441; zz: 4 × 480001; sz = [440, 480000, 2600, 30000]; mu = 0.06549533585144536.

The calls to `show` printed:

```text
[51.76226612871330148715844 +/- 2.69e-24]
```

## Proof

Comments that start with `-->` or `/->` are Lean's own output: what is new in the first goal and its hypotheses before the next tactic, apart from very long entries. In them, … is a subterm that hasn't changed since that goal or hypothesis was last shown.

```lean
section
open MeasureTheory Set Filter Topology Real Function
noncomputable section
def ee (k : Fin 3) : Space := EuclideanSpace.single k 1
def sqn (p : Space →L[ℝ] ℝ) : ℝ := ∑ k, p (ee k)^2
lemma sqn_nn (p) : 0 ≤ sqn p := by unfold sqn; /-> ⊢ 0 ≤ ∑ k, p (ee k) ^ 2 -/ positivity
@[fun_prop] lemma sqn_c : Continuous sqn := by unfold sqn; fun_prop
@[simp] lemma sqn_0 : sqn 0 = 0 := by simp [sqn]
lemma n3 (x : Space) : ‖x‖^2 = x 0^2+x 1^2+x 2^2 := by simp [EuclideanSpace.norm_sq_eq, Fin.sum_univ_three]
lemma i3 (x y : Space) : inner ℝ x y = x 0*y 0+x 1*y 1+x 2*y 2 := by simp [PiLp.inner_apply, Fin.sum_univ_three, mul_comm]
def vec (a b c : ℝ) : Space := a • ee 0+b • ee 1+c • ee 2
@[simp] lemma vec0 (a b c) : vec a b c 0 = a := by simp [vec,ee]
@[simp] lemma vec1 (a b c) : vec a b c 1 = b := by simp [vec,ee]
@[simp] lemma vec2 (a b c) : vec a b c 2 = c := by simp [vec,ee]
lemma vec_eq (x : Space) : vec (x 0) (x 1) (x 2) = x := by ext k; fin_cases k <;> simp
lemma p3 (p : Space →L[ℝ] ℝ) (x : Space) : p x = x 0*p (ee 0)+x 1*p (ee 1)+x 2*p (ee 2) := by
  conv_lhs => rw [← vec_eq x]
  simp [vec]
lemma pcs (p : Space →L[ℝ] ℝ) (x : Space) : p x^2 ≤ ‖x‖^2*sqn p := by
  rw [p3,n3]
  --> ⊢ (x.ofLp 0 * p (ee 0) + x.ofLp 1 * p (ee 1) + x.ofLp 2 * p (ee 2)) ^ 2 ≤ (x.ofLp 0 ^ 2 + x.ofLp 1 ^ 2 + x.ofLp 2 ^ 2) * sqn p
  simpa [sqn,Fin.sum_univ_three] using Finset.sum_mul_sq_le_sq_mul_sq Finset.univ (fun k => x k) (fun k => p (ee k))
structure Test {E : Type} [NormedAddCommGroup E] [NormedSpace ℝ E] (u : E → ℝ) : Prop where
  d : ContDiff ℝ 1 u
  s : HasCompactSupport u
section
variable {E : Type} [NormedAddCommGroup E] [NormedSpace ℝ E] {u : E → ℝ}
lemma Test.c (h : Test u) : Continuous u := h.d.continuous
lemma Test.c' (h : Test u) : Continuous (fderiv ℝ u) := h.d.continuous_fderiv (by simp)
lemma c1D {F : Type} [NormedAddCommGroup F] [NormedSpace ℝ F] {u : E → F} (h : ContDiff ℝ 1 u) (x) : HasFDerivAt u (fderiv ℝ u x) x := (h.differentiable (by simp) x).hasFDerivAt
lemma Test.D (h : Test u) (x) : HasFDerivAt u (fderiv ℝ u x) x := c1D h.d x
lemma Test.cs (h : Test u) {g : E → ℝ} (H : ∀ x, u x=0 → fderiv ℝ u x=0 → g x=0) : HasCompactSupport g :=
  HasCompactSupport.intro h.s fun x hx => H x (image_eq_zero_of_notMem_tsupport hx) (fderiv_of_notMem_tsupport _ hx)
lemma Test.int [MeasureSpace E] [BorelSpace E] [IsFiniteMeasureOnCompacts (volume : Measure E)] (h : Test u) {g : E → ℝ} (c : Continuous g) (H : ∀ x, u x=0 → fderiv ℝ u x=0 → g x=0) : Integrable g :=
  c.integrable_of_hasCompactSupport (h.cs H)
end
lemma ftcle {S D G : ℝ → ℝ} {a b : ℝ} (hab : a ≤ b) (h : ∀ x ∈ Icc a b, HasDerivAt S (D x) x) (c : Continuous G) (l : ∀ x ∈ Icc a b, D x ≤ G x) : S b-S a ≤ ∫ x in a..b, G x :=
  intervalIntegral.sub_le_integral_of_hasDeriv_right_of_le hab (fun x hx => (h x hx).continuousAt.continuousWithinAt) (fun x hx => (h x (Ioo_subset_Icc_self hx)).hasDerivWithinAt) c.integrableOn_Icc fun x hx => l x (Ioo_subset_Icc_self hx)
macro "ii" : tactic => `(tactic| exact Continuous.intervalIntegrable (by fun_prop) _ _)
lemma wirt {f g : ℝ → ℝ} (h : ∀ x, HasDerivAt f (g x) x) (c : Continuous g) (p : f π = f (-π)) (z : ∫ x in -π..π, f x = 0) : ∫ x in -π..π, f x^2 ≤ ∫ x in -π..π, g x^2 := …  -- left out, as it's proved elsewhere
lemma half {f g : ℝ → ℝ} (h : ∀ x, HasDerivAt f (g x) x) (c : Continuous g) (p : f (π/2)=0) : 0 ≤ ∫ x in 0..π/2, sin x*(g x^2-f x^2) := by
  have cf : Continuous f := continuous_iff_continuousAt.2 fun x => (h x).continuousAt
  have hc (x) (hx : x ∈ Icc 0 (π/2)) : 0<1+3*cos x := by linarith [cos_nonneg_of_mem_Icc ⟨by linarith [hx.1,pi_pos],hx.2⟩]
  refine le_trans (by simp [p]) (ftcle (by positivity) (fun x hx => ((((hasDerivAt_sin x).fun_pow 2).const_mul (-2)).fun_div (((hasDerivAt_cos x).const_mul 3).const_add 1) (hc x hx).ne').fun_mul ((h x).fun_pow 2)) (by fun_prop) ?_)
  --> ⊢ ∀ x ∈ Icc 0 (π / 2), (-2 * (↑2 * sin x ^ (2 - 1) * cos x) * (1 + 3 * cos x) - -2 * sin x ^ 2 * (3 * -sin x)) / (1 + 3 * cos x) ^ 2 * f x ^ 2 + -2 * sin x ^ 2 / (1 + 3 * cos x) * (↑2 * f x ^ (2 - 1) * g x) ≤ sin x * (g x ^ 2 - f x ^ 2)
  intro x hx
  --> x : ℝ;  hx : x ∈ Icc 0 (π / 2)
  have h1 := hc x hx
  --> h1 : 0 < 1 + 3 * cos x
  have h2 := sin_nonneg_of_nonneg_of_le_pi hx.1 (by linarith [hx.2,pi_pos])
  --> h2 : 0 ≤ sin x
  have : 0 ≤ sin x*((g x*(1+3*cos x)+2*sin x*f x)^2+(f x*(1-cos x))^2) := by positivity
  norm_num
  --> ⊢ (-(2 * (2 * sin x * cos x) * (1 + 3 * cos x)) - 2 * sin x ^ 2 * (3 * sin x)) / (1 + 3 * cos x) ^ 2 * f x ^ 2 + -(2 * sin x ^ 2) / (1 + 3 * cos x) * (2 * f x * g x) ≤ sin x * (g x ^ 2 - f x ^ 2)
  generalize hd : 1+3*cos x = d at *
  --> d : ℝ;  hd : 1 + 3 * cos x = d;  h1 : 0 < d
  --> this : 0 ≤ sin x * ((g x * d + 2 * sin x * f x) ^ 2 + (f x * (1 - cos x)) ^ 2)
  --> ⊢ (-(2 * (2 * sin x * cos x) * d) - 2 * sin x ^ 2 * (3 * sin x)) / d ^ 2 * f x ^ 2 + -(2 * sin x ^ 2) / d * (2 * f x * g x) ≤ sin x * (g x ^ 2 - f x ^ 2)
  field_simp
  --> ⊢ 2 * sin x * f x * ((-(2 * cos x * d) - sin x ^ 2 * 3) * f x + -(2 * sin x * d * g x)) ≤ sin x * d ^ 2 * (g x ^ 2 - f x ^ 2)
  subst hd
  --> h1 : 0 < 1 + 3 * cos x
  --> this : 0 ≤ sin x * ((g x * (1 + 3 * cos x) + 2 * sin x * f x) ^ 2 + (f x * (1 - cos x)) ^ 2)
  --> ⊢ 2 * sin x * f x * ((-(2 * cos x * (1 + 3 * cos x)) - sin x ^ 2 * 3) * f x + -(2 * sin x * (1 + 3 * cos x) * g x)) ≤ sin x * (1 + 3 * cos x) ^ 2 * (g x ^ 2 - f x ^ 2)
  linear_combination this - 2*sin x*f x^2*(sin_sq_add_cos_sq x)
lemma whole {f g : ℝ → ℝ} (h : ∀ x, HasDerivAt f (g x) x) (c : Continuous g) (p : f (π/2)=0) : 0 ≤ ∫ x in 0..π, sin x*(g x^2-f x^2) := …  -- left out, as it's proved elsewhere
abbrev S2 := Metric.sphere (0:Space) 1
def sp (a b : ℝ) : Space := vec (sin a*cos b) (sin a*sin b) (cos a)
@[fun_prop] lemma sp_c : Continuous fun p : ℝ×ℝ => sp p.1 p.2 := by unfold sp vec; fun_prop
def sph (p : ℝ×ℝ) : S2 := ⟨sp p.1 p.2, by
  --> ⊢ sp p.1 p.2 ∈ S2
  rw [mem_sphere_zero_iff_norm,← sq_eq_sq₀ (by simp) (by simp),n3]; simp only [sp,vec0,vec1,vec2,mul_pow,cos_sq']; /-> ⊢ sin p.1 ^ 2 * (1 - sin p.2 ^ 2) + sin p.1 ^ 2 * sin p.2 ^ 2 + (1 - sin p.1 ^ 2) = 1 ^ 2 -/ ring⟩
@[fun_prop] lemma sph_c : Continuous sph := by unfold sph sp vec; /-> ⊢ Continuous fun p => ⟨(sin p.1 * cos p.2) • ee 0 + (sin p.1 * sin p.2) • ee 1 + cos p.1 • ee 2, ⋯⟩ -/ fun_prop
def nu1 : Measure ℝ := (volume.restrict (Ioo 0 π)).withDensity fun a => .ofReal (sin a)
abbrev nu2 : Measure ℝ := volume.restrict (Ioo (-π) π)
instance : IsFiniteMeasure nu1 := isFiniteMeasure_withDensity_ofReal (continuous_sin.integrableOn_Icc.mono_set Ioo_subset_Icc_self).2
def sg : Measure S2 := (nu1.prod nu2).map sph
instance : IsFiniteMeasure sg := by unfold sg; infer_instance
lemma si {f : S2 → ℝ} (h : Continuous f) : Integrable f sg := h.integrable_of_hasCompactSupport (.of_compactSpace _)
macro "si" : tactic => `(tactic| exact si (by fun_prop))
lemma nu1i (f : ℝ → ℝ) : ∫ a, f a ∂nu1 = ∫ a in 0..π, sin a*f a := by
  rw [nu1,integral_withDensity_eq_integral_toReal_smul (by fun_prop) (by simp),intervalIntegral.integral_of_le pi_pos.le,integral_Ioc_eq_integral_Ioo]
  exact setIntegral_congr_fun measurableSet_Ioo fun x h => by simp [(sin_pos_of_mem_Ioo h).le]
lemma nu2i (f : ℝ → ℝ) : ∫ a, f a ∂nu2 = ∫ a in -π..π, f a := by
  rw [intervalIntegral.integral_of_le (by linarith [pi_pos]),integral_Ioc_eq_integral_Ioo]
lemma nui {f : ℝ×ℝ → ℝ} (h : Continuous f) : Integrable f (nu1.prod nu2) := by
  rw [nu1,← restrict_withDensity measurableSet_Ioo,Measure.prod_restrict]
  --> ⊢ Integrable f (((volume.withDensity fun a => ENNReal.ofReal (sin a)).prod volume).restrict (Ioo 0 π ×ˢ Ioo (-π) π))
  have := IsLocallyFiniteMeasure.withDensity_ofReal (μ := volume) continuous_sin
  --> this : IsLocallyFiniteMeasure (volume.withDensity fun x => ENNReal.ofReal (sin x))
  exact (h.continuousOn.integrableOn_compact (isCompact_Icc.prod isCompact_Icc)).mono_set (prod_mono Ioo_subset_Icc_self Ioo_subset_Icc_self)
lemma sg1 : sg.real univ = 4*π := by
  have : ∫ _, (1:ℝ) ∂sg = 4*π := by
    rw [sg,integral_map (by fun_prop) (by fun_prop),integral_prod _ (by simp),nu1i,nu2i]; simp; /-> ⊢ (1 + 1) * (π + π) = 4 * π -/ ring
  --> this : ∫ (x : ↑S2), 1 ∂sg = 4 * π
  simpa using this
lemma pol2 (F : ℝ×ℝ → ENNReal) (h : Measurable F) : ∫⁻ p, F p = ∫⁻ r in Ioi 0, ∫⁻ a, .ofReal r*F (r*cos a,r*sin a) ∂nu2 := by
  rw [← lintegral_comp_polarCoord_symm,polarCoord_target,Measure.volume_eq_prod,← Measure.prod_restrict]
  --> ⊢ ∫⁻ (p : ℝ × ℝ), ENNReal.ofReal p.1 • F (↑polarCoord.symm p) ∂(volume.restrict (Ioi 0)).prod (volume.restrict (Ioo (-π) π)) = …
  simp only [polarCoord_symm_apply,smul_eq_mul]
  --> ⊢ ∫⁻ (p : ℝ × ℝ), ENNReal.ofReal p.1 * F (p.1 * cos p.2, p.1 * sin p.2) ∂… = …
  rw [lintegral_prod _ (by fun_prop)]
lemma pol3 (F : Space → ENNReal) (h : Measurable F) : ∫⁻ p, F p = ∫⁻ r in Ioi (0:ℝ), ∫⁻ o, .ofReal (r^2)*F (r • o.1) ∂sg := by
  have m := ((MeasurePreserving.id (volume : Measure ℝ)).prod (volume_preserving_finTwoArrow ℝ)).comp ((volume_preserving_piFinSuccAbove (fun _ : Fin 3 => ℝ) 2).comp (PiLp.volume_preserving_ofLp (Fin 3)))
  --> m : MeasurePreserving (Prod.map id ⇑MeasurableEquiv.finTwoArrow ∘ ⇑(MeasurableEquiv.piFinSuccAbove (fun x => ℝ) 2) ∘ WithLp.ofLp) volume (volume.prod volume)
  have e1 : ∫⁻ p, F p = ∫⁻ z, ∫⁻ p : ℝ×ℝ, F (vec p.1 p.2 z) := by
    rw [lintegral_lintegral (by unfold vec uncurry; fun_prop),← m.lintegral_comp (by unfold vec; /-> ⊢ Measurable fun z => F (z.2.1 • ee 0 + z.2.2 • ee 1 + z.1 • ee 2) -/ fun_prop)]
    --> ⊢ ∫⁻ (p : Space), F p = ∫⁻ (a : WithLp 2 (Fin 3 → ℝ)), F (vec ((Prod.map id ⇑MeasurableEquiv.finTwoArrow ∘ ⇑(MeasurableEquiv.piFinSuccAbove (fun x => ℝ) 2) ∘ WithLp.ofLp) a).2.1 ((Prod.map id ⇑MeasurableEquiv.finTwoArrow ∘ ⇑(MeasurableEquiv.piFinSuccAbove (fun x => ℝ) 2) ∘ WithLp.ofLp) a).2.2 ((Prod.map id ⇑MeasurableEquiv.finTwoArrow ∘ ⇑(MeasurableEquiv.piFinSuccAbove (fun x => ℝ) 2) ∘ WithLp.ofLp) a).1) ∂volume
    exact lintegral_congr fun x => congrArg F (vec_eq x).symm
  let H (p : ℝ×ℝ) := ∫⁻ b, .ofReal p.2*F (vec (p.2*cos b) (p.2*sin b) p.1) ∂nu2
  have mH : Measurable H := Measurable.lintegral_prod_right (by unfold vec uncurry; /-> ⊢ Measurable fun a => (fun p b => ENNReal.ofReal p.2 * F ((p.2 * cos b) • ee 0 + (p.2 * sin b) • ee 1 + p.1 • ee 2)) a.1 a.2 -/ fun_prop)
  have e2 : ∫⁻ p, F p = ∫⁻ p, H p := by
    rw [e1]; symm; refine (lintegral_prod H mH.aemeasurable).trans (lintegral_congr fun z => ?_)
    --> z : ℝ  ⊢ ∫⁻ (y : ℝ), H (z, y) ∂volume = ∫⁻ (p : ℝ × ℝ), F (vec p.1 p.2 z)
    rw [pol2 _ (by unfold vec; /-> ⊢ Measurable fun p => F (p.1 • ee 0 + p.2 • ee 1 + z • ee 2) -/ fun_prop)]
    --> ⊢ ∫⁻ (y : ℝ), H (z, y) ∂volume = ∫⁻ (r : ℝ) in Ioi 0, ∫⁻ (a : ℝ), ENNReal.ofReal r * F (vec (r * cos a, r * sin a).1 (r * cos a, r * sin a).2 z) ∂nu2
    refine (setLIntegral_eq_of_support_subset fun r hr => ?_).symm
    --> r : ℝ;  hr : r ∈ support fun y => H (z, y)  ⊢ r ∈ Ioi 0
    by_contra n; /-> n : r ∉ Ioi 0  ⊢ False -/ exact hr (by simp [H,ENNReal.ofReal_of_nonpos (not_lt.1 n)])
  rw [e2,pol2 _ mH]
  --> ⊢ ∫⁻ (r : ℝ) in Ioi 0, ∫⁻ (a : ℝ), ENNReal.ofReal r * H (r * cos a, r * sin a) ∂nu2 = …
  refine setLIntegral_congr_fun measurableSet_Ioi fun r (hr : 0<r) => ?_
  --> r : ℝ;  hr : 0 < r
  --> ⊢ ∫⁻ (a : ℝ), ENNReal.ofReal r * H (r * cos a, r * sin a) ∂nu2 = ∫⁻ (o : ↑S2), ENNReal.ofReal (r ^ 2) * F (r • ↑o) ∂sg
  rw [sg,lintegral_map (by fun_prop) (by fun_prop),lintegral_prod _ (Measurable.aemeasurable (Measurable.const_mul (by exact h.comp (Continuous.measurable (by fun_prop))) _)),nu1,lintegral_withDensity_eq_lintegral_mul_non_measurable _ (by fun_prop) (by simp),← lintegral_indicator measurableSet_Ioo,← lintegral_indicator measurableSet_Ioo]
  --> ⊢ ∫⁻ (a : ℝ), (Ioo (-π) π).indicator (fun a => …) a ∂volume = ∫⁻ (a : ℝ), (Ioo 0 π).indicator ((fun a => ENNReal.ofReal (sin a)) * fun x => ∫⁻ (y : ℝ), ENNReal.ofReal (r ^ 2) * F (r • ↑(sph (x, y))) ∂nu2) a ∂volume
  refine lintegral_congr fun a => ?_
  --> a : ℝ
  --> ⊢ (Ioo (-π) π).indicator (fun a => ENNReal.ofReal r * H (r * cos a, r * sin a)) a = (Ioo 0 π).indicator ((fun a => ENNReal.ofReal (sin a)) * fun x => ∫⁻ (y : ℝ), ENNReal.ofReal (r ^ 2) * F (r • ↑(sph (x, y))) ∂nu2) a
  by_cases ha : a ∈ Ioo 0 π
  --> ha : a ∈ Ioo 0 π
  · rw [indicator_of_mem ha,indicator_of_mem (show a ∈ Ioo (-π) π from ⟨by linarith [ha.1,pi_pos],ha.2⟩)]
    --> ⊢ ENNReal.ofReal r * H (r * cos a, r * sin a) = ((fun a => ENNReal.ofReal (sin a)) * fun x => ∫⁻ (y : ℝ), ENNReal.ofReal (r ^ 2) * F (r • ↑(sph (x, y))) ∂nu2) a
    simp only [H,Pi.mul_apply,lintegral_const_mul' _ _ ENNReal.ofReal_ne_top]
    --> ⊢ ENNReal.ofReal r * (ENNReal.ofReal (r * sin a) * ∫⁻ (a_1 : ℝ), F (vec (r * sin a * cos a_1) (r * sin a * sin a_1) (r * cos a)) ∂nu2) = ENNReal.ofReal (sin a) * (ENNReal.ofReal (r ^ 2) * ∫⁻ (a_1 : ℝ), F (r • ↑(sph (a, a_1))) ∂nu2)
    simp only [sph,sp,vec,smul_add,smul_smul,sq,ENNReal.ofReal_mul hr.le,mul_assoc]; /-> ⊢ ENNReal.ofReal r * (ENNReal.ofReal r * (ENNReal.ofReal (sin a) * ∫⁻ (a_1 : ℝ), F ((r * (sin a * cos a_1)) • ee 0 + (r * (sin a * sin a_1)) • ee 1 + (r * cos a) • ee 2) ∂nu2)) = ENNReal.ofReal (sin a) * (ENNReal.ofReal r * (ENNReal.ofReal r * ∫⁻ (a_1 : ℝ), F ((r * (sin a * cos a_1)) • ee 0 + (r * (sin a * sin a_1)) • ee 1 + (r * cos a) • ee 2) ∂nu2)) -/ ring
  --> ha : a ∉ Ioo 0 π
  rw [indicator_of_notMem ha,indicator_apply_eq_zero]
  --> ⊢ a ∈ Ioo (-π) π → ENNReal.ofReal r * H (r * cos a, r * sin a) = 0
  intro hb
  --> hb : a ∈ Ioo (-π) π
  have := sin_nonpos_of_nonpos_of_neg_pi_le (not_lt.1 fun k => ha ⟨k,hb.2⟩) hb.1.le
  --> this : sin a ≤ 0
  simp [H,ENNReal.ofReal_of_nonpos (mul_nonpos_of_nonneg_of_nonpos hr.le this)]
lemma nro {r : ℝ} (h : 0≤r) (o : S2) : ‖r • o.1‖=r := by simp [norm_smul,h]
lemma polm : (volume : Measure Space).withDensity (fun z => .ofReal (‖z‖^2)⁻¹) = ((volume.restrict (Ioi (0:ℝ))).prod sg).map fun p => p.1 • p.2.1 := by
  refine Measure.ext_of_lintegral _ fun F h => ?_
  --> F : Space → ENNReal;  h : Measurable F
  --> ⊢ (∫⁻ (a : Space), F a ∂volume.withDensity fun z => ENNReal.ofReal (‖z‖ ^ 2)⁻¹) = ∫⁻ (a : Space), F a ∂…
  rw [lintegral_withDensity_eq_lintegral_mul _ (by fun_prop) h,pol3 _ (by fun_prop),lintegral_map h (by fun_prop),lintegral_prod _ (by fun_prop)]
  --> ⊢ ∫⁻ (r : ℝ) in Ioi 0, ∫⁻ (o : ↑S2), ENNReal.ofReal (r ^ 2) * ((fun z => ENNReal.ofReal (‖z‖ ^ 2)⁻¹) * F) (r • ↑o) ∂sg = ∫⁻ (x : ℝ) in Ioi 0, ∫⁻ (y : ↑S2), F ((x, y).1 • ↑(x, y).2) ∂sg
  refine setLIntegral_congr_fun measurableSet_Ioi fun r (hr : 0<r) => lintegral_congr fun o => ?_
  --> r : ℝ;  hr : 0 < r;  o : ↑S2
  --> ⊢ ENNReal.ofReal (r ^ 2) * ((fun z => ENNReal.ofReal (‖z‖ ^ 2)⁻¹) * F) (r • ↑o) = F ((r, o).1 • ↑(r, o).2)
  rw [Pi.mul_apply,nro hr.le,← mul_assoc,← ENNReal.ofReal_mul (by positivity)]; /-> ⊢ ENNReal.ofReal (r ^ 2 * (r ^ 2)⁻¹) * F (r • ↑o) = F ((r, o).1 • ↑(r, o).2) -/ simp [hr.ne']
lemma polI {G : Space → ℝ} (c : Continuous G) {R} (hR : 0≤R) (z : ∀ x, R≤‖x‖ → G x=0) :
    Integrable (fun x => G x/‖x‖^2) ∧ ∫ x, G x/‖x‖^2 = ∫ r in 0..R, ∫ o, G (r • o.1) ∂sg := by
  have i : Integrable (fun p : ℝ×S2 => G (p.1 • p.2.1)) ((volume.restrict (Ioi (0:ℝ))).prod sg) := by
    refine Continuous.integrable_of_hasCompactSupport (by fun_prop) (.intro ((isCompact_closedBall 0 R).prod isCompact_univ) fun p h => z _ ?_)
    --> p : ℝ × ↑S2;  h : p ∉ Metric.closedBall 0 R ×ˢ univ  ⊢ R ≤ ‖p.1 • ↑p.2‖
    simp at h; /-> h : R < |p.1| -/ simp [norm_smul,h.le]
  have j := (integrable_map_measure (f := fun p : ℝ×S2 => p.1 • p.2.1) c.aestronglyMeasurable (by fun_prop)).2 i
  --> j : Integrable G (Measure.map (fun p => p.1 • ↑p.2) ((volume.restrict (Ioi 0)).prod sg))
  have k := congrArg (fun m => ∫ x, G x ∂m) polm
  --> k : (∫ (x : Space), G x ∂volume.withDensity fun z => ENNReal.ofReal (‖z‖ ^ 2)⁻¹) = ∫ (x : Space), G x ∂Measure.map (fun p => p.1 • ↑p.2) ((volume.restrict (Ioi 0)).prod sg)
  rw [← polm,integrable_withDensity_iff (by fun_prop) (by simp)] at j
  --> j : Integrable (fun x => G x * (ENNReal.ofReal (‖x‖ ^ 2)⁻¹).toReal) volume
  beta_reduce at k
  rw [integral_withDensity_eq_integral_toReal_smul (by fun_prop) (by simp),integral_map (by fun_prop) (by fun_prop),integral_prod _ i] at k
  --> k : ∫ (x : Space), (ENNReal.ofReal (‖x‖ ^ 2)⁻¹).toReal • G x = ∫ (x : ℝ) in Ioi 0, ∫ (y : ↑S2), G ((x, y).1 • ↑(x, y).2) ∂sg
  refine ⟨by simpa [div_eq_mul_inv] using j,Eq.trans (by simp [div_eq_inv_mul]) (k.trans ?_)⟩
  --> ⊢ ∫ (x : ℝ) in Ioi 0, ∫ (y : ↑S2), G ((x, y).1 • ↑(x, y).2) ∂sg = ∫ (r : ℝ) in 0..R, ∫ (o : ↑S2), G (r • ↑o) ∂sg
  rw [intervalIntegral.integral_of_le hR]
  --> ⊢ … = ∫ (x : ℝ) in Ioc 0 R, ∫ (o : ↑S2), G (x • ↑o) ∂sg ∂volume
  refine setIntegral_eq_of_subset_of_forall_diff_eq_zero measurableSet_Ioi Ioc_subset_Ioi_self fun r h => ?_
  --> r : ℝ;  h : r ∈ Ioi 0 \ Ioc 0 R  ⊢ ∫ (y : ↑S2), G ((r, y).1 • ↑(r, y).2) ∂sg = 0
  have (o : S2) : G (r • o.1)=0 := z _ (by rw [nro (le_of_lt h.1)]; /-> o : ↑S2  ⊢ R ≤ r -/ exact le_of_not_ge fun k => h.2 ⟨h.1,k⟩)
  simp only [this,integral_zero]
lemma poinc {u : Space → ℝ} {p : Space → Space →L[ℝ] ℝ} (h : ∀ x, HasFDerivAt u (p x) x) (c : Continuous p) :
    ∃ m : ℝ, 0 ≤ ∫ o, sqn (p o.1)-p o.1 o.1^2-(u o.1-m)^2 ∂sg := by
  have cu : Continuous u := continuous_iff_continuousAt.2 fun x => (h x).continuousAt
  let f (a b) := u (sp a b)
  let A (a b) := p (sp a b) (vec (cos a*cos b) (cos a*sin b) (-sin a))
  let B (a b) := p (sp a b) (vec (sin a* -sin b) (sin a*cos b) 0)
  have cf : Continuous fun q : ℝ×ℝ => f q.1 q.2 := by simp only [f,sp,vec]; /-> ⊢ Continuous fun q => u ((sin q.1 * cos q.2) • ee 0 + (sin q.1 * sin q.2) • ee 1 + cos q.1 • ee 2) -/ fun_prop
  have cA : Continuous fun q : ℝ×ℝ => A q.1 q.2 := by simp only [A,sp,vec]; /-> ⊢ Continuous fun q => (p ((sin q.1 * cos q.2) • ee 0 + (sin q.1 * sin q.2) • ee 1 + cos q.1 • ee 2)) ((cos q.1 * cos q.2) • ee 0 + (cos q.1 * sin q.2) • ee 1 + -sin q.1 • ee 2) -/ fun_prop
  have cB : Continuous fun q : ℝ×ℝ => B q.1 q.2 := by simp only [B,sp,vec]; /-> ⊢ Continuous fun q => (p ((sin q.1 * cos q.2) • ee 0 + (sin q.1 * sin q.2) • ee 1 + cos q.1 • ee 2)) ((sin q.1 * -sin q.2) • ee 0 + (sin q.1 * cos q.2) • ee 1 + 0 • ee 2) -/ fun_prop
  have dv {f g k : ℝ → ℝ} {a b c x} (h1 : HasDerivAt f a x) (h2 : HasDerivAt g b x) (h3 : HasDerivAt k c x) : HasDerivAt (fun x => vec (f x) (g x) (k x)) (vec a b c) x := ((h1.smul_const _).add (h2.smul_const _)).add (h3.smul_const _)
  have dA (a b) : HasDerivAt (f · b) (A a b) a := (h _).comp_hasDerivAt a (dv ((hasDerivAt_sin a).mul_const _) ((hasDerivAt_sin a).mul_const _) (hasDerivAt_cos a))
  have dB (a b) : HasDerivAt (f a) (B a b) b := (h _).comp_hasDerivAt b (dv ((hasDerivAt_cos b).const_mul _) ((hasDerivAt_sin b).const_mul _) (hasDerivAt_const _ _))
  have per (a) : f a π=f a (-π) := by simp [f,sp]
  have pw (a b) : A a b^2+B a b^2 ≤ sqn (p (sp a b))-p (sp a b) (sp a b)^2 := by
    simp only [A,B]; generalize p (sp a b) = q
    --> q : Space →L[ℝ] ℝ
    --> ⊢ q (vec (cos a * cos b) (cos a * sin b) (-sin a)) ^ 2 + q (vec (sin a * -sin b) (sin a * cos b) 0) ^ 2 ≤ sqn q - q (sp a b) ^ 2
    rw [← sub_nonneg]
    --> ⊢ 0 ≤ sqn q - q (sp a b) ^ 2 - (… + …)
    refine (sq_nonneg (cos a*(cos b*q (ee 1)-sin b*q (ee 0)))).trans_eq ?_
    --> ⊢ (cos a * (cos b * q (ee 1) - sin b * q (ee 0))) ^ 2 = …
    simp [sp,vec,sqn,Fin.sum_univ_three]
    --> ⊢ … = q (ee 0) ^ 2 + q (ee 1) ^ 2 + q (ee 2) ^ 2 - (sin a * cos b * q (ee 0) + sin a * sin b * q (ee 1) + cos a * q (ee 2)) ^ 2 - ((cos a * cos b * q (ee 0) + cos a * sin b * q (ee 1) + -(sin a * q (ee 2))) ^ 2 + (-(sin a * sin b * q (ee 0)) + sin a * cos b * q (ee 1)) ^ 2)
    have := sin_sq_add_cos_sq a; have := sin_sq_add_cos_sq b; /-> this✝ : sin a ^ 2 + cos a ^ 2 = 1;  this : sin b ^ 2 + cos b ^ 2 = 1 -/ grind
  have ef (a b) : u (sp a b)=f a b := rfl
  clear_value f A B
  let M (a) := (∫ b in -π..π, f a b)/(2*π)
  have z (a) : ∫ b in -π..π, f a b-M a = 0 := by
    rw [intervalIntegral.integral_sub (by ii) (by ii),intervalIntegral.integral_const]; simp only [M,smul_eq_mul]; field_simp; /-> ⊢ (∫ (x : ℝ) in -π..π, f a x) * (2 - (1 - -1)) = 2 * 0 -/ ring
  use M (π/2)
  --> ⊢ 0 ≤ ∫ (o : ↑S2), sqn (p ↑o) - (p ↑o) ↑o ^ 2 - (u ↑o - M (π / 2)) ^ 2 ∂sg
  have h1 : 0 ≤ ∫ q, A q.1 q.2^2-(f q.1 q.2-f (π/2) q.2)^2 ∂nu1.prod nu2 := by
    rw [integral_prod_symm _ (nui (by fun_prop))]
    --> ⊢ 0 ≤ ∫ (y : ℝ), ∫ (x : ℝ), A (x, y).1 (x, y).2 ^ 2 - (f (x, y).1 (x, y).2 - f (π / 2) (x, y).2) ^ 2 ∂nu1 ∂nu2
    refine integral_nonneg fun b => ?_
    --> b : ℝ
    --> ⊢ 0 b ≤ ∫ (x : ℝ), A (x, b).1 (x, b).2 ^ 2 - (f (x, b).1 (x, b).2 - f (π / 2) (x, b).2) ^ 2 ∂nu1
    rw [nu1i]; /-> ⊢ 0 b ≤ ∫ (a : ℝ) in 0..π, sin a * (A (a, b).1 (a, b).2 ^ 2 - (f (a, b).1 (a, b).2 - f (π / 2) (a, b).2) ^ 2) -/ exact whole (f := fun a => f a b-f (π/2) b) (g := (A · b)) (fun a => (dA a b).sub_const _) (by fun_prop) (by simp)
  have h2 : 0 ≤ ∫ q, B q.1 q.2^2+(f q.1 q.2-f (π/2) q.2)^2-(f q.1 q.2-M (π/2))^2 ∂nu1.prod nu2 := by
    rw [integral_prod _ (nui (by fun_prop))]
    --> ⊢ 0 ≤ ∫ (x : ℝ), ∫ (y : ℝ), B (x, y).1 (x, y).2 ^ 2 + (f (x, y).1 (x, y).2 - f (π / 2) (x, y).2) ^ 2 - (f (x, y).1 (x, y).2 - M (π / 2)) ^ 2 ∂nu2 ∂nu1
    refine integral_nonneg fun a => ?_
    --> a : ℝ
    --> ⊢ 0 a ≤ ∫ (y : ℝ), B (a, y).1 (a, y).2 ^ 2 + (f (a, y).1 (a, y).2 - f (π / 2) (a, y).2) ^ 2 - (f (a, y).1 (a, y).2 - M (π / 2)) ^ 2 ∂nu2
    rw [nu2i]
    --> ⊢ 0 a ≤ ∫ (a_1 : ℝ) in -π..π, B (a, a_1).1 (a, a_1).2 ^ 2 + (f (a, a_1).1 (a, a_1).2 - f (π / 2) (a, a_1).2) ^ 2 - (f (a, a_1).1 (a, a_1).2 - M (π / 2)) ^ 2
    have w := wirt (fun b => (dB a b).sub_const (M a)) (by fun_prop) (by rw [per]) (z a)
    --> w : ∫ (x : ℝ) in -π..π, (f a x - M a) ^ 2 ≤ ∫ (x : ℝ) in -π..π, B a x ^ 2
    refine le_trans ?_ (intervalIntegral.integral_mono (f := fun b => B a b^2-(f a b-M a)^2-2*(M a-M (π/2))*(f (π/2) b-M (π/2))) (by linarith [pi_pos]) (by ii) (by ii) fun b => ?_)
    --> ⊢ 0 a ≤ ∫ (u : ℝ) in -π..π, B a u ^ 2 - (f a u - M a) ^ 2 - 2 * (M a - M (π / 2)) * (f (π / 2) u - M (π / 2))
    · rw [intervalIntegral.integral_sub (by ii) (by ii),intervalIntegral.integral_const_mul,z,intervalIntegral.integral_sub (by ii) (by ii)]; /-> ⊢ 0 a ≤ ((∫ (x : ℝ) in -π..π, B a x ^ 2) - ∫ (x : ℝ) in -π..π, (f a x - M a) ^ 2) - 2 * (M a - M (π / 2)) * 0 -/ simpa using w
    --> b : ℝ
    --> ⊢ (fun b => B a b ^ 2 - (f a b - M a) ^ 2 - 2 * (M a - M (π / 2)) * (f (π / 2) b - M (π / 2))) b ≤ B (a, b).1 (a, b).2 ^ 2 + (f (a, b).1 (a, b).2 - f (π / 2) (a, b).2) ^ 2 - (f (a, b).1 (a, b).2 - M (π / 2)) ^ 2
    · dsimp only; /-> ⊢ … ≤ B a b ^ 2 + (f a b - f (π / 2) b) ^ 2 - (f a b - M (π / 2)) ^ 2 -/ linarith [sq_nonneg (f a b-f (π/2) b-M a+M (π/2))]
  refine (add_nonneg h1 h2).trans ?_
  --> ⊢ ∫ (q : ℝ × ℝ), A q.1 q.2 ^ 2 - (f q.1 q.2 - f (π / 2) q.2) ^ 2 ∂nu1.prod nu2 + ∫ (q : ℝ × ℝ), B q.1 q.2 ^ 2 + (f q.1 q.2 - f (π / 2) q.2) ^ 2 - (f q.1 q.2 - M (π / 2)) ^ 2 ∂nu1.prod nu2 ≤ …
  rw [← integral_add (nui (by fun_prop)) (nui (by fun_prop)),sg,integral_map (by fun_prop) (by fun_prop)]
  --> ⊢ ∫ (a : ℝ × ℝ), A a.1 a.2 ^ 2 - (f a.1 a.2 - f (π / 2) a.2) ^ 2 + (B a.1 a.2 ^ 2 + (f a.1 a.2 - f (π / 2) a.2) ^ 2 - (f a.1 a.2 - M (π / 2)) ^ 2) ∂nu1.prod nu2 ≤ ∫ (x : ℝ × ℝ), sqn (p ↑(sph x)) - (p ↑(sph x)) ↑(sph x) ^ 2 - (u ↑(sph x) - M (π / 2)) ^ 2 ∂nu1.prod nu2
  refine integral_mono (nui (by fun_prop)) (nui (by fun_prop)) fun q => ?_
  --> q : ℝ × ℝ
  --> ⊢ A q.1 q.2 ^ 2 - (f q.1 q.2 - f (π / 2) q.2) ^ 2 + (B q.1 q.2 ^ 2 + (f q.1 q.2 - f (π / 2) q.2) ^ 2 - (f q.1 q.2 - M (π / 2)) ^ 2) ≤ sqn (p ↑(sph q)) - (p ↑(sph q)) ↑(sph q) ^ 2 - (u ↑(sph q) - M (π / 2)) ^ 2
  simp only [sph,ef]; /-> ⊢ … ≤ sqn (p (sp q.1 q.2)) - (p (sp q.1 q.2)) (sp q.1 q.2) ^ 2 - (f q.1 q.2 - M (π / 2)) ^ 2 -/ linarith [pw q.1 q.2]
def Av (f : S2 → ℝ) : ℝ := (∫ o, f o ∂sg)/(4*π)
lemma Av_i (f) : ∫ o, f o ∂sg = 4*π*Av f := by unfold Av; /-> ⊢ ∫ (o : ↑S2), f o ∂sg = 4 * π * ((∫ (o : ↑S2), f o ∂sg) / (4 * π)) -/ field_simp
lemma Av_const (c) : Av (fun _ => c)=c := by simp [Av,sg1]
lemma Av_add {f g} (a : Continuous f) (b : Continuous g) : Av (fun o => f o+g o)=Av f+Av g := by simp [Av,integral_add (si a) (si b),add_div]
lemma Av_mul (c) (f : S2 → ℝ) : Av (fun o => c*f o)=c*Av f := by simp [Av,integral_const_mul,mul_div_assoc]
lemma Av_mono {f g} (a : Continuous f) (b : Continuous g) (h : ∀ o, f o≤g o) : Av f≤Av g := div_le_div_of_nonneg_right (integral_mono (si a) (si b) h) (by positivity)
lemma Av_nn {f : S2 → ℝ} (h : ∀ o, 0≤f o) : 0≤Av f := div_nonneg (integral_nonneg h) (by positivity)
@[fun_prop] lemma Av_c {f : ℝ → S2 → ℝ} (h : Continuous fun p : ℝ×S2 => f p.1 p.2) : Continuous fun r => Av (f r) := by
  apply Continuous.div_const
  --> ⊢ Continuous fun x => ∫ (o : ↑S2), f x o ∂sg
  simpa using continuous_parametric_integral_of_continuous (μ := sg) (f := f) h isCompact_univ
lemma Av_d {f g : ℝ → S2 → ℝ} (h : ∀ r o, HasDerivAt (f · o) (g r o) r) (a : ∀ r, Continuous (f r)) (b : Continuous fun p : ℝ×S2 => g p.1 p.2) (r) : HasDerivAt (fun r => Av (f r)) (Av (g r)) r := by
  obtain ⟨C,hC⟩ := ((isCompact_closedBall r 1).prod isCompact_univ).exists_bound_of_continuousOn b.continuousOn
  --> C : ℝ;  hC : ∀ x ∈ Metric.closedBall r 1 ×ˢ univ, ‖g x.1 x.2‖ ≤ C
  exact (hasDerivAt_integral_of_dominated_loc_of_deriv_le (Metric.closedBall_mem_nhds r one_pos) (.of_forall fun r => (si (a r)).1) (si (a r)) (si (by fun_prop)).1 (.of_forall fun o x hx => hC (x,o) ⟨hx,trivial⟩) (integrable_const C) (.of_forall fun o x _ => h x o)).2.div_const _
lemma Av_var {f} (c : Continuous f) (m) : Av (fun o => (f o-m)^2) = Av (fun o => f o^2)-2*m*Av f+m^2 := by
  simp_rw [show ∀ o, (f o-m)^2=f o^2+(-2*m)*f o+m^2 from fun o => by ring]
  --> ⊢ (Av fun o => f o ^ 2 + -2 * m * f o + m ^ 2) = (Av fun o => f o ^ 2) - 2 * m * Av f + m ^ 2
  simp (disch := fun_prop) only [Av_add,Av_mul,Av_const]; /-> ⊢ (Av fun o => f o ^ 2) + -2 * m * Av f + m ^ 2 = (Av fun o => f o ^ 2) - 2 * m * Av f + m ^ 2 -/ ring
lemma poinc2 {u : Space → ℝ} (h : Test u) (r : ℝ) : Av (fun o => u (r • o.1)^2)-Av (fun o => u (r • o.1))^2 ≤ r^2*(Av (fun o => sqn (fderiv ℝ u (r • o.1)))-Av fun o => fderiv ℝ u (r • o.1) o.1^2) := by
  have := h.c; have := h.c'
  --> this✝ : Continuous u;  this : Continuous (fderiv ℝ u)
  obtain ⟨m,H⟩ := poinc (u := fun x => u (r • x)) (p := fun x => r • fderiv ℝ u (r • x)) (fun x => ((h.D _).comp x ((hasFDerivAt_id x).const_smul r)).congr_fderiv (by ext; simp)) (by fun_prop)
  --> m : ℝ
  --> H : 0 ≤ ∫ (o : ↑S2), sqn (r • fderiv ℝ u (r • ↑o)) - (r • fderiv ℝ u (r • ↑o)) ↑o ^ 2 - (u (r • ↑o) - m) ^ 2 ∂sg
  rw [Av_i,mul_nonneg_iff_of_pos_left (by positivity)] at H
  --> H : 0 ≤ Av fun o => sqn (r • fderiv ℝ u (r • ↑o)) - (r • fderiv ℝ u (r • ↑o)) ↑o ^ 2 - (u (r • ↑o) - m) ^ 2
  have e (p) (o : Space) (b) : sqn (r • p)-(r • p) o^2-b = r^2*sqn p+(-r^2)*p o^2+(-1)*b := by simp [sqn,Fin.sum_univ_three]; /-> ⊢ (r * p (ee 0)) ^ 2 + (r * p (ee 1)) ^ 2 + (r * p (ee 2)) ^ 2 - (r * p o) ^ 2 - b = r ^ 2 * (p (ee 0) ^ 2 + p (ee 1) ^ 2 + p (ee 2) ^ 2) + -(r ^ 2 * p o ^ 2) + -b -/ ring
  simp only [e] at H
  --> H : 0 ≤ Av fun o => r ^ 2 * sqn (fderiv ℝ u (r • ↑o)) + -r ^ 2 * (fderiv ℝ u (r • ↑o)) ↑o ^ 2 + -1 * (u (r • ↑o) - m) ^ 2
  simp (disch := fun_prop) only [Av_add,Av_mul,Av_var] at H
  --> H : 0 ≤ ((r ^ 2 * Av fun o => sqn (fderiv ℝ u (r • ↑o))) + -r ^ 2 * Av fun o => (fderiv ℝ u (r • ↑o)) ↑o ^ 2) + -1 * (((Av fun o => u (r • ↑o) ^ 2) - 2 * m * Av fun o => u (r • ↑o)) + m ^ 2)
  linarith [sq_nonneg (m-Av fun o => u (r • o.1))]
lemma polA {G : Space → ℝ} (c : Continuous G) {R} (hR : 0≤R) (z : ∀ x, R≤‖x‖ → G x=0) : ∫ x, G x/‖x‖^2 = 4*π*∫ r in 0..R, Av fun o => G (r • o.1) := by
  simp only [(polI c hR z).2,Av_i,intervalIntegral.integral_const_mul]
lemma int2 {G : Space → ℝ} (c : Continuous G) (s : HasCompactSupport G) : Integrable fun x => G x/‖x‖^2 := by
  obtain ⟨R,a,b⟩ := s.exists_pos_le_norm
  exact (polI c a.le b).1
lemma Test.big {u : Space → ℝ} (h : Test u) (R) : ∃ B, R≤B ∧ ∀ x, B≤‖x‖ → u x=0 ∧ fderiv ℝ u x=0 := by
  obtain ⟨A,-,a⟩ := h.s.exists_pos_le_norm
  --> A : ℝ;  a : ∀ (x : Space), A ≤ ‖x‖ → u x = 0
  obtain ⟨B,-,b⟩ := (h.s.fderiv ℝ).exists_pos_le_norm
  --> B : ℝ;  b : ∀ (x : Space), B ≤ ‖x‖ → fderiv ℝ u x = 0
  exact ⟨max R (max A B),by simp,fun x k => ⟨a x (by grind),b x (by grind)⟩⟩
lemma Test.ray {u : Space → ℝ} (h : Test u) (r : ℝ) (o : S2) : HasDerivAt (fun r : ℝ => u (r • o.1)) (fderiv ℝ u (r • o.1) o.1) r := by
  exact (h.D _).comp_hasDerivAt r (by simpa using (hasDerivAt_id r).smul_const o.1)
lemma Test.ray2 {u : Space → ℝ} (h : Test u) (r : ℝ) : HasDerivAt (fun r : ℝ => Av fun o => u (r • o.1)^2) (2*Av fun o => u (r • o.1)*fderiv ℝ u (r • o.1) o.1) r := by
  have := h.c; have := h.c'
  --> this✝ : Continuous u;  this : Continuous (fderiv ℝ u)
  rw [← Av_mul]
  --> ⊢ HasDerivAt (fun r => Av fun o => u (r • ↑o) ^ 2) (Av fun o => 2 * (u (r • ↑o) * (fderiv ℝ u (r • ↑o)) ↑o)) r
  exact Av_d (g := fun r o => 2*(u (r • o.1)*fderiv ℝ u (r • o.1) o.1)) (fun r o => ((h.ray r o).fun_pow 2).congr_deriv (by simp; ring)) (by fun_prop) (by fun_prop) r
lemma ane (a : Space) : ∀ᵐ x : Space, x≠a := Measure.ae_ne _ _
lemma coul0 {u : Space → ℝ} (h : Test u) {k : ℝ} : 0 ≤ ∫ x, sqn (fderiv ℝ u x)+k^2*u x^2-2*k*(u x^2/‖x‖) := by
  have := h.c; have := h.c'
  --> this✝ : Continuous u;  this : Continuous (fderiv ℝ u)
  obtain ⟨B,b,z⟩ := h.big 0
  --> B : ℝ;  b : 0 ≤ B;  z : ∀ (x : Space), B ≤ ‖x‖ → u x = 0 ∧ fderiv ℝ u x = 0
  rw [integral_congr_ae (g := fun x => (‖x‖^2*sqn (fderiv ℝ u x)+(k^2*‖x‖^2-2*k*‖x‖)*u x^2)/‖x‖^2) ((ane 0).mono fun x hx => by have := norm_pos_iff.2 hx; dsimp only; field_simp; ring),polA (by fun_prop) b (fun x hx => by simp [z x hx])]
  --> ⊢ 0 ≤ 4 * π * ∫ (r : ℝ) in 0..B, Av fun o => ‖r • ↑o‖ ^ 2 * sqn (fderiv ℝ u (r • ↑o)) + (k ^ 2 * ‖r • ↑o‖ ^ 2 - 2 * k * ‖r • ↑o‖) * u (r • ↑o) ^ 2
  refine mul_nonneg (by positivity) (le_trans ?_ (ftcle b (fun r _ => ((hasDerivAt_pow 2 r).const_mul (-k)).fun_mul (h.ray2 r)) (by fun_prop) fun r hr => ?_))
  --> ⊢ 0 ≤ (-k * B ^ 2 * Av fun o => u (B • ↑o) ^ 2) - -k * 0 ^ 2 * Av fun o => u (0 • ↑o) ^ 2
  · simp [fun o => (z _ (nro b o).ge).1,Av_const]
  --> r : ℝ;  hr : r ∈ Icc 0 B
  --> ⊢ (-k * (↑2 * r ^ (2 - 1)) * Av fun o => u (r • ↑o) ^ 2) + -k * r ^ 2 * (2 * Av fun o => u (r • ↑o) * (fderiv ℝ u (r • ↑o)) ↑o) ≤ …
  simp only [← Av_mul,nro hr.1]
  --> ⊢ ((Av fun o => -k * (↑2 * r ^ (2 - 1)) * u (r • ↑o) ^ 2) + Av fun o => -k * r ^ 2 * (2 * (u (r • ↑o) * (fderiv ℝ u (r • ↑o)) ↑o))) ≤ Av fun o => r ^ 2 * sqn (fderiv ℝ u (r • ↑o)) + (k ^ 2 * r ^ 2 - 2 * k * r) * u (r • ↑o) ^ 2
  rw [← Av_add (by fun_prop) (by fun_prop)]
  --> ⊢ (Av fun o => … + …) ≤ …
  refine Av_mono (by fun_prop) (by fun_prop) fun o => ?_
  --> o : ↑S2
  --> ⊢ -k * (↑2 * r ^ (2 - 1)) * u (r • ↑o) ^ 2 + -k * r ^ 2 * (2 * (u (r • ↑o) * (fderiv ℝ u (r • ↑o)) ↑o)) ≤ r ^ 2 * sqn (fderiv ℝ u (r • ↑o)) + (k ^ 2 * r ^ 2 - 2 * k * r) * u (r • ↑o) ^ 2
  have := pcs (fderiv ℝ u (r • o.1)) (r • o.1)
  --> this : (fderiv ℝ u (r • ↑o)) (r • ↑o) ^ 2 ≤ ‖r • ↑o‖ ^ 2 * sqn (fderiv ℝ u (r • ↑o))
  simp [nro hr.1] at this ⊢
  --> this : (r * (fderiv ℝ u (r • ↑o)) ↑o) ^ 2 ≤ r ^ 2 * sqn (fderiv ℝ u (r • ↑o))
  --> ⊢ -(k * (2 * r) * u (r • ↑o) ^ 2) ≤ … + k * r ^ 2 * (2 * (u (r • ↑o) * (fderiv ℝ u (r • ↑o)) ↑o))
  linarith [sq_nonneg (r*(fderiv ℝ u (r • o.1) o.1+k*u (r • o.1)))]
def CellOK (t a b c f r : ℝ) (z d : ℕ → ℝ) : Prop := 0≤t ∧
  (∀ q m, 0 ≤ a*q^2+(b-2*z 0)*q*m+(c+t-z 0-r*d 0)*m^2) ∧
  ∀ q m y, 0 ≤ a*q^2+(b-2*z 1)*q*m+(c-z 1-r*d 1-2*r*z 2*f)*m^2-2*z 2*q*y-2*(z 2+r*d 2+z 3*f)*m*y-d 3*y^2
structure Grid (g : ℕ → ℝ) (n : ℕ) (R : ℝ) : Prop where
  z : g 0=0
  e : g n=R
  lt : ∀ i<n, g i<g (i+1)
lemma Grid.mono {g n R} (h : Grid g n R) {i j} (a : i≤j) (b : j≤n) : g i≤g j := by
  induction j,a using Nat.le_induction with
  --> b : i ≤ n  ⊢ g i ≤ g i
  | base => rfl
  --> ih : j ≤ n → g i ≤ g j;  b : j + 1 ≤ n  ⊢ g i ≤ g (j + 1)
  | succ j _ ih => exact (ih (by omega)).trans (h.lt j b).le
lemma Grid.nn {g n R} (h : Grid g n R) {i} (b : i≤n) : 0≤g i := h.z ▸ h.mono (Nat.zero_le _) b
lemma Grid.sum {g n R} (h : Grid g n R) {f : ℝ → ℝ} (c : Continuous f) : ∫ r in 0..R, f r = ∑ i ∈ .range n, ∫ r in g i..g (i+1), f r := by
  rw [intervalIntegral.sum_integral_adjacent_intervals (fun _ _ => by ii),h.z,h.e]
def slo (g z : ℕ → ℝ) (i : ℕ) := (z (i+1)-z i)/(g (i+1)-g i)
theorem radial {t a b c f : ℝ → ℝ} (ct : Continuous t) (ca : Continuous a) (cb : Continuous b) (cc : Continuous c) (cf : Continuous f)
    {g n R} (G : Grid g n R) (z : ℕ → ℕ → ℝ)
    (H : ∀ i<n, ∀ r ∈ Icc (g i) (g (i+1)), CellOK (t r) (a r) (b r) (c r) (r*r*f r) r (fun k => z k i+(r-g i)*slo g (z k) i) (fun k => slo g (z k) i))
    (O : ∀ r, R≤r → 0≤t r ∧ a r=t r ∧ b r=0 ∧ 0≤c r ∧ f r=0) (z0 : 0≤z 0 n)
    (z1 : ∀ m y, 0≤R*z 1 n*m^2+2*R*z 2 n*m*y+(z 3 n+1)*y^2) {u : Space → ℝ} (h : Test u) :
    0 ≤ (∫ x, (t ‖x‖*‖x‖^2*sqn (fderiv ℝ u x)+(a ‖x‖-t ‖x‖)*fderiv ℝ u x x^2+b ‖x‖*u x*fderiv ℝ u x x+c ‖x‖*u x^2)/‖x‖^2)+(∫ x, f ‖x‖*u x)^2/(4*π) := by
  have := h.c; have := h.c'
  --> this✝ : Continuous u;  this : Continuous (fderiv ℝ u)
  have R0 : 0≤R := G.e ▸ G.nn le_rfl
  obtain ⟨B,hB,Z⟩ := h.big R
  --> B : ℝ;  hB : R ≤ B;  Z : ∀ (x : Space), B ≤ ‖x‖ → u x = 0 ∧ fderiv ℝ u x = 0
  let m (r : ℝ) := Av fun o => u (r • o.1)
  let p (r : ℝ) := Av fun o => fderiv ℝ u (r • o.1) o.1
  let N (r : ℝ) := Av fun o => u (r • o.1)^2
  have cm : Continuous m := by fun_prop
  have dm (r) : HasDerivAt m (p r) r := Av_d h.ray (by fun_prop) (by fun_prop) r
  let y (r : ℝ) := ∫ s in 0..r, s*s*f s*m s
  have dy (r) : HasDerivAt y (r*r*f r*m r) r := (Continuous.integral_hasStrictDerivAt (f := fun s => s*s*f s*m s) (by fun_prop) 0 r).hasDerivAt
  have ey : ∫ x, f ‖x‖*u x = 4*π*y R := by
    rw [integral_congr_ae (g := fun x => (‖x‖*‖x‖*f ‖x‖*u x)/‖x‖^2) ((ane 0).mono fun x hx => by have := norm_pos_iff.2 hx; dsimp only; field_simp),polA (by fun_prop) R0 (fun x hx => by simp [O _ hx])]
    --> ⊢ (4 * π * ∫ (r : ℝ) in 0..R, Av fun o => ‖r • ↑o‖ * ‖r • ↑o‖ * f ‖r • ↑o‖ * u (r • ↑o)) = 4 * π * y R
    congr 1; refine intervalIntegral.integral_congr fun r hr => ?_
    --> r : ℝ;  hr : r ∈ uIcc 0 R
    --> ⊢ (Av fun o => ‖r • ↑o‖ * ‖r • ↑o‖ * f ‖r • ↑o‖ * u (r • ↑o)) = r * r * f r * m r
    rw [uIcc_of_le R0] at hr; /-> hr : r ∈ Icc 0 R -/ simp only [nro hr.1,Av_mul,m]
  let D (r : ℝ) := Av fun o => t r*r^2*sqn (fderiv ℝ u (r • o.1))+(a r-t r)*r^2*fderiv ℝ u (r • o.1) o.1^2+b r*r*(u (r • o.1)*fderiv ℝ u (r • o.1) o.1)+c r*u (r • o.1)^2
  have cD : Continuous D := by fun_prop
  rw [ey,polA (by fun_prop) (R0.trans hB) (fun x hx => by simp [Z x hx]),intervalIntegral.integral_congr (g := D) (fun r hr => by
    --> r : ℝ;  hr : r ∈ uIcc 0 B
    --> ⊢ (Av fun o => t ‖r • ↑o‖ * ‖r • ↑o‖ ^ 2 * sqn (fderiv ℝ u (r • ↑o)) + (a ‖r • ↑o‖ - t ‖r • ↑o‖) * (fderiv ℝ u (r • ↑o)) (r • ↑o) ^ 2 + b ‖r • ↑o‖ * u (r • ↑o) * (fderiv ℝ u (r • ↑o)) (r • ↑o) + c ‖r • ↑o‖ * u (r • ↑o) ^ 2) = D r
    rw [uIcc_of_le (R0.trans hB)] at hr; simp only [nro hr.1,D,map_smul,smul_eq_mul]; congr 1; ext o; ring),← intervalIntegral.integral_add_adjacent_intervals (b := R) (by ii) (by ii)]
  --> ⊢ 0 ≤ 4 * π * ((∫ (x : ℝ) in 0..R, D x) + ∫ (x : ℝ) in R..B, D x) + (4 * π * y R) ^ 2 / (4 * π)
  have h1 : 0≤∫ r in R..B, D r := intervalIntegral.integral_nonneg hB fun r hr => Av_nn fun o => by
    --> r : ℝ;  hr : r ∈ Icc R B;  o : ↑S2
    --> ⊢ 0 ≤ t r * r ^ 2 * sqn (fderiv ℝ u (r • ↑o)) + (a r - t r) * r ^ 2 * (fderiv ℝ u (r • ↑o)) ↑o ^ 2 + b r * r * (u (r • ↑o) * (fderiv ℝ u (r • ↑o)) ↑o) + c r * u (r • ↑o) ^ 2
    obtain ⟨h1,h2,h3,h4,_⟩ := O r hr.1
    --> h1 : 0 ≤ t r;  h2 : a r = t r;  h3 : b r = 0;  h4 : 0 ≤ c r;  right✝ : f r = 0
    simp only [h2,h3,sub_self,zero_mul,sqn]; /-> ⊢ 0 ≤ t r * r ^ 2 * ∑ k, (fderiv ℝ u (r • ↑o)) (ee k) ^ 2 + 0 + 0 + c r * u (r • ↑o) ^ 2 -/ positivity
  let S (i) := g i*(z 0 i*(N (g i)-m (g i)^2)+z 1 i*m (g i)^2+2*z 2 i*m (g i)*y (g i))+z 3 i*y (g i)^2
  have h2 : S n-S 0≤∫ r in 0..R, D r := by
    rw [G.sum cD,← Finset.sum_range_sub]
    --> ⊢ ∑ i ∈ Finset.range n, (S (i + 1) - S i) ≤ ∑ i ∈ Finset.range n, ∫ (r : ℝ) in g i..g (i + 1), D r
    refine Finset.sum_le_sum fun i hi => ?_
    --> i : ℕ;  hi : i ∈ Finset.range n  ⊢ S (i + 1) - S i ≤ ∫ (r : ℝ) in g i..g (i + 1), D r
    rw [Finset.mem_range] at hi
    --> hi : i < n
    have dz (k r) := (((hasDerivAt_id' r).sub_const (g i)).mul_const (slo g (z k) i)).const_add (z k i)
    --> dz : ∀ (k : ℕ) (r : ℝ), HasDerivAt (fun x => z k i + (x - g i) * slo g (z k) i) (1 * slo g (z k) i) r
    refine le_trans ?_ (ftcle (G.lt i hi).le (fun r _ => ((hasDerivAt_id' r).fun_mul ((((dz 0 r).fun_mul ((h.ray2 r).fun_sub ((dm r).fun_pow 2))).fun_add ((dz 1 r).fun_mul ((dm r).fun_pow 2))).fun_add ((((dz 2 r).const_mul 2).fun_mul (dm r)).fun_mul (dy r)))).fun_add ((dz 3 r).fun_mul ((dy r).fun_pow 2))) cD fun r hr => ?_)
    · simp [S,slo,mul_div_cancel₀ _ (sub_pos.2 (G.lt i hi)).ne',N]
    --> r : ℝ;  hr : r ∈ Icc (g i) (g (i + 1))  ⊢ (long)
    obtain ⟨k0,k1,k2⟩ := H i hi r hr
    --> k0 : 0 ≤ t r
    --> k1 : ∀ (q m : ℝ), 0 ≤ a r * q ^ 2 + (b r - 2 * (fun k => z k i + (r - g i) * slo g (z k) i) 0) * q * m + (c r + t r - (fun k => z k i + (r - g i) * slo g (z k) i) 0 - r * (fun k => slo g (z k) i) 0) * m ^ 2
    --> ⊢ (long)
    have k3 := mul_le_mul_of_nonneg_left (poinc2 h r) k0
    --> k3 : t r * ((Av fun o => u (r • ↑o) ^ 2) - (Av fun o => u (r • ↑o)) ^ 2) ≤ t r * (r ^ 2 * ((Av fun o => sqn (fderiv ℝ u (r • ↑o))) - Av fun o => (fderiv ℝ u (r • ↑o)) ↑o ^ 2))
    --> ⊢ (long)
    have k4 := k2 (r*p r) (m r) (y r)
    have k5 := Av_nn fun o => k1 (r*(fderiv ℝ u (r • o.1) o.1-p r)) (u (r • o.1)-m r)
    --> k5 : 0 ≤ Av fun o => a r * (r * ((fderiv ℝ u (r • ↑o)) ↑o - p r)) ^ 2 + (b r - 2 * (fun k => z k i + (r - g i) * slo g (z k) i) 0) * (r * ((fderiv ℝ u (r • ↑o)) ↑o - p r)) * (u (r • ↑o) - m r) + (c r + t r - (fun k => z k i + (r - g i) * slo g (z k) i) 0 - r * (fun k => slo g (z k) i) 0) * (u (r • ↑o) - m r) ^ 2
    --> ⊢ (long)
    have e (A B C P U : ℝ) : A*(r*(P-p r))^2+B*(r*(P-p r))*(U-m r)+C*(U-m r)^2 = (A*r^2)*P^2+(B*r)*(U*P)+C*U^2+(-2*A*r^2*p r-B*r*m r)*P+(-B*r*p r-2*C*m r)*U+(A*r^2*p r^2+B*r*p r*m r+C*m r^2) := by ring
    simp only [e] at k5
    simp (disch := fun_prop) only [D,Av_add,Av_mul,Av_const] at k5 ⊢
    simp only [m,p,Nat.cast_ofNat,Nat.add_one_sub_one] at k4 k5 ⊢
    linear_combination k3+k4+k5
  have h3 : 0≤N R-m R^2 := by
    have := Av_nn fun o => sq_nonneg (u (R • o.1)-m R)
    --> this : 0 ≤ Av fun o => (u (R • ↑o) - m R) ^ 2
    rw [Av_var (by fun_prop)] at this; simp only [m,N] at this ⊢; /-> this : 0 ≤ ((Av fun o => u (R • ↑o) ^ 2) - (2 * Av fun o => u (R • ↑o)) * Av fun o => u (R • ↑o)) + (Av fun o => u (R • ↑o)) ^ 2  ⊢ 0 ≤ (Av fun o => u (R • ↑o) ^ 2) - (Av fun o => u (R • ↑o)) ^ 2 -/ linarith
  simp only [S,G.e,G.z,show y 0=0 by simp [y]] at h2
  --> h2 : R * (z 0 n * (N R - m R ^ 2) + z 1 n * m R ^ 2 + 2 * z 2 n * m R * y R) + z 3 n * y R ^ 2 - (0 * (z 0 0 * (N 0 - m 0 ^ 2) + z 1 0 * m 0 ^ 2 + 2 * z 2 0 * m 0 * 0) + z 3 0 * 0 ^ 2) ≤ ∫ (r : ℝ) in 0..R, D r
  rw [show (4*π*y R)^2/(4*π)=4*π*y R^2 by field_simp,← mul_add]
  --> ⊢ 0 ≤ 4 * π * (((∫ (x : ℝ) in 0..R, D x) + ∫ (x : ℝ) in R..B, D x) + y R ^ 2)
  refine mul_nonneg (by positivity) ?_
  --> ⊢ 0 ≤ ((∫ (x : ℝ) in 0..R, D x) + ∫ (x : ℝ) in R..B, D x) + y R ^ 2
  linarith [z1 (m R) (y R),mul_nonneg R0 (mul_nonneg z0 h3)]
end
end
section
open MeasureTheory Set Filter Topology Real Function
noncomputable section
abbrev Cfg := Fin 18 → Space
instance cfgHaar : (volume : Measure Cfg).IsAddHaarMeasure := Measure.pi.isAddHaarMeasure _
def Di (P : Cfg →L[ℝ] ℝ) (i : Fin 18) : Space →L[ℝ] ℝ := P.comp (.single ℝ (fun _ => Space) i)
lemma Di_a (P i y) : Di P i y=P (Pi.single i y) := rfl
@[simp] lemma Di_0 (i) : Di 0 i=0 := rfl
@[fun_prop] lemma Di_c (i) : Continuous (Di · i) := by unfold Di; /-> ⊢ Continuous fun x => x ∘SL ContinuousLinearMap.single ℝ (fun x => Space) i -/ fun_prop
def Zn : Fin 3 → ℝ := ![3,5,11]
def Rn : Fin 3 → Space := ![!₂[0,0,-6.578],!₂[0,0,-2.202],!₂[0,0,2.795]]
lemma Zn1 (a) : 1≤Zn a := by fin_cases a <;> simp [Zn]
def vv (y : Space) : ℝ := ∑ a, Zn a*‖y-Rn a‖⁻¹
lemma vv_nn (y) : 0≤vv y := Finset.sum_nonneg fun a _ => by have := Zn1 a; /-> this : 1 ≤ Zn a  ⊢ 0 ≤ Zn a * ‖y - Rn a‖⁻¹ -/ positivity
def Wp (x : Cfg) : ℝ := ∑ i, ∑ j, ‖x i-x j‖⁻¹
lemma Wp_nn (x) : 0≤Wp x := by unfold Wp; /-> ⊢ 0 ≤ ∑ i, ∑ j, ‖x i - x j‖⁻¹ -/ positivity
abbrev Mo := molecule 18 9 nuclei
def c0 : ℝ := nuclearRepulsion nuclei-Mo.groundEnergy
def Vt (x : Cfg) : ℝ := Wp x/2-∑ i, vv (x i)+c0
def Ki (P : Cfg →L[ℝ] ℝ) : ℝ := ∑ i, sqn (Di P i)
lemma Ki_nn (P) : 0≤Ki P := Finset.sum_nonneg fun _ _ => sqn_nn _
@[simp] lemma Ki_0 : Ki 0=0 := by simp [Ki]
@[fun_prop] lemma Ki_c : Continuous Ki := by unfold Ki; /-> ⊢ Continuous fun P => ∑ i, sqn (Di P i) -/ fun_prop
def en (ψ : Cfg → ℝ) (x : Cfg) : ℝ := Ki (fderiv ℝ ψ x)/2+Vt x*ψ x^2
def nn (x : Cfg) (u : ℝ) (P : Cfg →L[ℝ] ℝ) : ℝ := Ki P+(1+Wp x+∑ i, vv (x i))*u^2
lemma slice_nn (i) {G : Cfg → ℝ} (h : Integrable G) (H : ∀ x, 0≤∫ y, G (update x i y)) : 0≤∫ x, G x := by
  have m := (volume_preserving_piFinSuccAbove (fun _ : Fin 18 => Space) i).symm
  rw [← m.integral_comp']
  refine le_of_le_of_eq (integral_nonneg fun z => ?_) (integral_prod_symm _ (m.integrable_comp_of_integrable h)).symm
  have := H (i.insertNth 0 z)
  simp only [Fin.update_insertNth] at this; exact this
lemma slice_cs {ψ : Cfg → ℝ} (h : HasCompactSupport ψ) (x i) : HasCompactSupport fun y => ψ (update x i y) := h.comp_isClosedEmbedding (isClosedEmbedding_update x i)
lemma Test.sl {ψ : Cfg → ℝ} (h : Test ψ) (x i) : Test fun y => ψ (update x i y) := ⟨h.d.comp (contDiff_update 1 x i),slice_cs h.s x i⟩
lemma Test.sd {ψ : Cfg → ℝ} (h : Test ψ) (x i y) : fderiv ℝ (fun y => ψ (update x i y)) y=Di (fderiv ℝ ψ (update x i y)) i := by
  refine ((h.D _).comp y (hasFDerivAt_update x y)).fderiv.trans ?_
  --> ⊢ fderiv ℝ ψ (update x i y) ∘SL ContinuousLinearMap.pi (Pi.single i (ContinuousLinearMap.id ℝ Space)) = Di (fderiv ℝ ψ (update x i y)) i
  unfold Di; congr 1; ext1 v; ext1 j; /-> v : Space;  j : Fin 18  ⊢ (ContinuousLinearMap.pi …) v j = (ContinuousLinearMap.single ℝ (fun x => Space) i) v j -/ by_cases e : j=i <;> simp [e]
lemma Test.sh {u : Space → ℝ} (h : Test u) (a) : Test fun y => u (y+a) := ⟨h.d.comp (by fun_prop),h.s.comp_homeomorph (Homeomorph.addRight a)⟩
lemma liS : LocallyIntegrable fun y : Space => (‖y‖^2)⁻¹ := by
  intro x
  let b : ContDiffBump x := ⟨1,2,by simp,by simp⟩
  exact ⟨_,Metric.closedBall_mem_nhds x one_pos,(int2 b.continuous b.hasCompactSupport).integrableOn.congr_fun (fun y h => by simp [b.one_of_mem_closedBall h]) measurableSet_closedBall⟩
lemma liS1 : LocallyIntegrable fun y : Space => ‖y‖⁻¹ := by
  refine (liS.add (locallyIntegrable_const 1)).mono (Measurable.aestronglyMeasurable (by fun_prop)) (.of_forall fun y => le_trans ?_ (le_abs_self _))
  simp only [norm_inv,norm_norm,Pi.add_apply,← inv_pow]; nlinarith
lemma licomp {A B : Type} [TopologicalSpace A] [TopologicalSpace B] [MeasurableSpace A] [MeasurableSpace B] [OpensMeasurableSpace B] {μ ν} {f : A → B} (m : MeasurePreserving f μ ν) (c : Continuous f) {g : B → ℝ} (h : LocallyIntegrable g ν) : LocallyIntegrable (fun x => g (f x)) μ := fun x => by
  --> ⊢ IntegrableAtFilter (fun x => g (f x)) (𝓝 x) μ
  obtain ⟨s,a,b⟩ := h (f x)
  --> s : Set B;  a : s ∈ 𝓝 (f x);  b : IntegrableOn g s ν
  exact ⟨f ⁻¹' interior s,c.continuousAt (interior_mem_nhds.2 a),(m.restrict_preimage measurableSet_interior).integrable_comp_of_integrable (b.mono_set interior_subset)⟩
lemma shear (i : Fin 18) {a : (Fin 17 → Space) → Space} (c : Continuous a) : MeasurePreserving (fun x : Cfg => ((fun j => x (i.succAbove j)),x i-a fun j => x (i.succAbove j))) volume (volume.prod volume) :=
  ((MeasurePreserving.id volume).skew_product (g := fun z y => y-a z) (by unfold uncurry; fun_prop) (.of_forall fun z => map_sub_right_eq_self volume _)).comp (Measure.measurePreserving_swap.comp (volume_preserving_piFinSuccAbove (fun _ : Fin 18 => Space) i))
lemma liC {f : Space → ℝ} (h : LocallyIntegrable f) (i : Fin 18) {a : (Fin 17 → Space) → Space} (c : Continuous a) : LocallyIntegrable fun x : Cfg => f (x i-a fun j => x (i.succAbove j)) := by
  refine licomp (shear i c) (by fun_prop) (g := fun p => f p.2) fun p => ?_
  --> p : (Fin 17 → Space) × Space  ⊢ IntegrableAtFilter (fun p => f p.2) (𝓝 p) (volume.prod volume)
  obtain ⟨s,a,b⟩ := h p.2
  --> c : Continuous a✝;  s : Set Space;  a : s ∈ 𝓝 p.2;  b : IntegrableOn f s volume
  refine ⟨_,prod_mem_nhds (Metric.closedBall_mem_nhds p.1 one_pos) a,?_⟩
  --> ⊢ IntegrableOn (fun p => f p.2) (Metric.closedBall p.1 1 ×ˢ s) (volume.prod volume)
  rw [IntegrableOn,← Measure.prod_restrict]
  --> ⊢ Integrable (fun p => f p.2) ((volume.restrict (Metric.closedBall p.1 1)).prod (volume.restrict s))
  have := isFiniteMeasure_restrict.2 ((isCompact_closedBall p.1 1).measure_lt_top (μ := volume)).ne
  --> this : IsFiniteMeasure (volume.restrict (Metric.closedBall p.1 1))
  exact b.comp_snd _
def Good (x : Cfg) := ∀ i, (∀ a, x i≠Rn a) ∧ ∀ j, j≠i → x i≠x j
lemma good : ∀ᵐ x, Good x := by
  have H (i) {a} (c : Continuous a) := (Measure.quasiMeasurePreserving_snd.comp (shear i c).quasiMeasurePreserving).ae (ane 0)
  --> H : ∀ (i : Fin 18) {a : (Fin 17 → Space) → Space}, Continuous a → ∀ᵐ (x : Cfg), (Prod.snd ∘ fun x => (fun j => x (i.succAbove j), x i - a fun j => x (i.succAbove j))) x ≠ 0
  refine ae_all_iff.2 fun i => (ae_all_iff.2 fun a => ?_).and (ae_all_iff.2 fun j => ae_all_iff.2 fun h => ?_)
  --> i : Fin 18;  a : Fin 3  ⊢ ∀ᵐ (a_1 : Cfg), a_1 i ≠ Rn a
  · exact (H i (continuous_const (y := Rn a))).mono fun x h => sub_ne_zero.1 h
  --> i j : Fin 18;  h : j ≠ i  ⊢ ∀ᵐ (a : Cfg), a i ≠ a j
  · obtain ⟨k,rfl⟩ := Fin.exists_succAbove_eq h
    --> k : Fin 17;  h : i.succAbove k ≠ i  ⊢ ∀ᵐ (a : Cfg), a i ≠ a (i.succAbove k)
    exact (H i (continuous_apply k)).mono fun x h => sub_ne_zero.1 h
lemma liP (i j) : LocallyIntegrable fun x : Cfg => ‖x i-x j‖⁻¹ := by
  by_cases h : j=i
  --> h : j = i
  · simpa [h] using locallyIntegrable_const 0
  --> h : ¬j = i
  obtain ⟨k,rfl⟩ := Fin.exists_succAbove_eq h
  --> k : Fin 17;  h : ¬i.succAbove k = i
  --> ⊢ LocallyIntegrable (fun x => ‖x i - x (i.succAbove k)‖⁻¹) volume
  have := liC liS1 i (continuous_apply k)
  --> this : LocallyIntegrable (fun x => ‖x i - (fun j => x (i.succAbove j)) k‖⁻¹) volume
  exact this
lemma liv (i) : LocallyIntegrable fun x : Cfg => vv (x i) := locallyIntegrable_finset_sum _ fun a _ => (liC liS1 i (continuous_const (y := Rn a))).smul (Zn a)
lemma liU (i) : LocallyIntegrable fun x : Cfg => ∑ j, ‖x i-x j‖⁻¹ := locallyIntegrable_finset_sum _ fun j _ => liP i j
lemma liW : LocallyIntegrable Wp := locallyIntegrable_finset_sum _ fun i _ => liU i
lemma livs : LocallyIntegrable fun x : Cfg => ∑ i, vv (x i) := locallyIntegrable_finset_sum _ fun i _ => liv i
lemma liV : LocallyIntegrable Vt := by
  refine (((liW.smul (2⁻¹:ℝ)).sub livs).add (locallyIntegrable_const c0)).congr (.of_forall fun x => ?_)
  --> x : Cfg  ⊢ ((2⁻¹ • Wp - fun x => ∑ i, vv (x i)) + fun x => c0) x = Vt x
  simp [Vt,div_eq_inv_mul]
lemma Test.li {E : Type} [NormedAddCommGroup E] [NormedSpace ℝ E] [MeasureSpace E] [BorelSpace E] {u f : E → ℝ} (h : Test u) (l : LocallyIntegrable f) : Integrable fun x => f x*u x^2 :=
  l.integrable_smul_right_of_hasCompactSupport (g := fun x => u x^2) (h.c.pow 2) (h.cs (by simp +contextual))
lemma coul1 {u : Space → ℝ} (h : Test u) : 0≤∫ y, sqn (fderiv ℝ u y)/4+(361-vv y)*u y^2 := by
  have := h.c; have := h.c'
  --> this✝ : Continuous u;  this : Continuous (fderiv ℝ u)
  let G (a y) := sqn (fderiv ℝ u y)+38^2*u y^2-2*38*(‖y-a‖⁻¹*u y^2)
  have i (a) : Integrable (G a) := (h.int (by fun_prop) (by simp +contextual)).sub ((h.li (licomp (measurePreserving_sub_right volume a) (by fun_prop) liS1)).const_mul _)
  have p (a) : 0≤∫ y, G a y := by
    rw [← integral_add_right_eq_self _ a]
    --> ⊢ 0 ≤ ∫ (x : Space), G a (x + a) ∂volume
    simpa [G,fderiv_comp_add_right,div_eq_inv_mul] using coul0 (h.sh a) (k := 38)
  have : 0≤∫ y, ∑ a, Zn a/76*G (Rn a) y := by
    rw [integral_finset_sum _ fun a _ => (i _).const_mul _]
    --> ⊢ 0 ≤ ∑ i, ∫ (a : Space), Zn i / 76 * G (Rn i) a
    exact Finset.sum_nonneg fun a _ => by rw [integral_const_mul]; /-> a : Fin 3;  x✝ : a ∈ Finset.univ  ⊢ 0 ≤ Zn a / 76 * ∫ (a_1 : Space), G (Rn a) a_1 -/ exact mul_nonneg (by linarith [Zn1 a]) (p _)
  refine this.trans_eq (congrArg _ (funext fun y => ?_)); simp [vv,Fin.sum_univ_three,Zn,G]; /-> y : Space  ⊢ 3 / 76 * (sqn (fderiv ℝ u y) + 38 ^ 2 * u y ^ 2 - 2 * 38 * (‖y - Rn 0‖⁻¹ * u y ^ 2)) + 5 / 76 * (sqn (fderiv ℝ u y) + 38 ^ 2 * u y ^ 2 - 2 * 38 * (‖y - Rn 1‖⁻¹ * u y ^ 2)) + 11 / 76 * (sqn (fderiv ℝ u y) + 38 ^ 2 * u y ^ 2 - 2 * 38 * (‖y - Rn 2‖⁻¹ * u y ^ 2)) = sqn (fderiv ℝ u y) / 4 + (361 - (3 * ‖y - Rn 0‖⁻¹ + 5 * ‖y - Rn 1‖⁻¹ + 11 * ‖y - Rn 2‖⁻¹)) * u y ^ 2 -/ ring
/-- integrable, with integral at least `c` -/
def Ge (G : Cfg → ℝ) (c : ℝ) := Integrable G ∧ c≤∫ x, G x
lemma Ge.add {F G a b} (h : Ge F a) (k : Ge G b) : Ge (fun x => F x+G x) (a+b) := ⟨h.1.add k.1,by rw [integral_add h.1 k.1]; /-> ⊢ a + b ≤ (∫ (a : Cfg), F a) + ∫ (a : Cfg), G a -/ exact add_le_add h.2 k.2⟩
lemma Ge.mul {F a} (h : Ge F a) {c} (k : 0≤c) : Ge (fun x => c*F x) (c*a) := ⟨h.1.const_mul _,by rw [integral_const_mul]; /-> ⊢ c * a ≤ c * ∫ (a : Cfg), F a -/ exact mul_le_mul_of_nonneg_left h.2 k⟩
lemma Ge.sum {F : Fin 18 → Cfg → ℝ} (s : Finset _) (h : ∀ i ∈ s, Ge (F i) 0) : Ge (fun x => ∑ i ∈ s, F i x) 0 := ⟨integrable_finset_sum _ fun i k => (h i k).1,by rw [integral_finset_sum _ fun i k => (h i k).1]; /-> ⊢ 0 ≤ ∑ i ∈ s, ∫ (a : Cfg), F i a -/ exact Finset.sum_nonneg fun i k => (h i k).2⟩
lemma Ge.of {F} (h : Integrable F) (c) : Ge (fun x => c*F x) (c*∫ x, F x) := ⟨h.const_mul _,(integral_const_mul _ _).ge⟩
lemma Ge.fin {F a} (h : Ge F a) (k : ∀ᵐ x, F x≤0) : a≤0 := h.2.trans (integral_nonpos_of_ae k)
lemma Ge.sl (i) {G : Cfg → ℝ} (h : Integrable G) (H : ∀ x, 0≤∫ y, G (update x i y)) : Ge G 0 := ⟨h,slice_nn i h H⟩
section
variable {ψ : Cfg → ℝ} (h : Test ψ)
include h
lemma Test.i2 : Integrable fun x => ψ x^2 := h.int (h.c.pow 2) (by simp +contextual)
lemma Test.ik (i) : Integrable fun x => sqn (Di (fderiv ℝ ψ x) i) := h.int (by have := h.c'; fun_prop) (by simp +contextual)
lemma Test.iK : Integrable fun x => Ki (fderiv ℝ ψ x) := integrable_finset_sum _ fun i _ => h.ik i
lemma Test.ie : Integrable (en ψ) := (h.iK.div_const 2).add (h.li liV)
lemma Test.inn : Integrable fun x => nn x (ψ x) (fderiv ℝ ψ x) := h.iK.add (h.li (((locallyIntegrable_const 1).add liW).add livs))
lemma Test.coul (i) : Ge (fun x => sqn (Di (fderiv ℝ ψ x) i)/4+(361-vv (x i))*ψ x^2) 0 :=
  .sl i (((h.ik i).div_const 4).add (h.li ((locallyIntegrable_const 361).sub (liv i)))) fun x => by simpa [h.sd] using coul1 (h.sl x i)
lemma Test.nb : ∫ x, nn x (ψ x) (fderiv ℝ ψ x) ≤ 5*(∫ x, en ψ x)+(40000-5*c0)*∫ x, ψ x^2 := by
  have := ((((Ge.sum .univ fun i _ => h.coul i).mul (c := 6) (by simp)).add (.of h.inn 1)).add (.of h.ie (-5))).add (.of h.i2 (5*c0-40000)) |>.fin (.of_forall fun x => by
    --> x : Cfg
    --> ⊢ 6 * ∑ i, (sqn (Di (fderiv ℝ ψ x) i) / 4 + (361 - vv (x i)) * ψ x ^ 2) + 1 * nn x (ψ x) (fderiv ℝ ψ x) + -5 * en ψ x + (5 * c0 - 40000) * ψ x ^ 2 ≤ 0
    simp only [Finset.sum_add_distrib,← Finset.sum_div,← Finset.sum_mul,Finset.sum_sub_distrib,nn,en,Ki,Vt]
    --> ⊢ 6 * ((∑ i, sqn (Di (fderiv ℝ ψ x) i)) / 4 + (∑ x, 361 - ∑ x_1, vv (x x_1)) * ψ x ^ 2) + 1 * (∑ i, sqn (Di (fderiv ℝ ψ x) i) + (1 + Wp x + ∑ x_1, vv (x x_1)) * ψ x ^ 2) + -5 * ((∑ i, sqn (Di (fderiv ℝ ψ x) i)) / 2 + (Wp x / 2 - ∑ x_1, vv (x x_1) + c0) * ψ x ^ 2) + (5 * c0 - 40000) * ψ x ^ 2 ≤ 0
    simp; /-> ⊢ 6 * (… + (18 * 361 - ∑ x_1, vv (x x_1)) * ψ x ^ 2) + … + -(5 * …) + (5 * c0 - 40000) * ψ x ^ 2 ≤ 0 -/ linarith [sq_nonneg (ψ x),mul_nonneg (Wp_nn x) (sq_nonneg (ψ x))])
  --> this : ((6 * 0 + 1 * ∫ (x : Cfg), nn x (ψ x) (fderiv ℝ ψ x)) + -5 * ∫ (x : Cfg), en ψ x) + (5 * c0 - 40000) * ∫ (x : Cfg), ψ x ^ 2 ≤ 0
  linarith
end
lemma stT {ψ} (h : Mo.IsState ψ) : Test ψ := ⟨h.1.of_le (by simp),h.2.1⟩
lemma stE {ψ} (h : Mo.IsState ψ) : ∫ x, en ψ x=Mo.energy ψ-Mo.groundEnergy := by
  have e (x) : kinetic Mo.mass ψ x+Mo.potential x*ψ x^2=en ψ x+Mo.groundEnergy*ψ x^2 := by
    have a : kinetic Mo.mass ψ x=Ki (fderiv ℝ ψ x)/2 := by simp [kinetic,molecule,Ki,sqn,Di_a,ee,Finset.sum_div]
    have b (y) : (nuclei.map fun n => n.1/‖y-n.2‖).sum=vv y := by simp [nuclei,vv,Fin.sum_univ_three,Zn,Rn,div_eq_mul_inv,add_assoc]
    have c (i j) : ‖x i-x j‖⁻¹=(if j ∈ Finset.Iio i then 1/‖x i-x j‖ else 0)+(if i ∈ Finset.Iio j then 1/‖x j-x i‖ else 0) := by
      rcases lt_trichotomy i j with h|h|h
      --> h : i < j
      · simp [h,h.not_gt,norm_sub_rev]
      --> h : i = j
      · simp [h]
      --> h : j < i
      · simp [h,h.not_gt]
    have d : Wp x=2*∑ i, ∑ j ∈ Finset.Iio i, 1/‖x i-x j‖ := by
      simp only [Wp,c,Finset.sum_add_distrib]; rw [two_mul]; congr 1
      --> ⊢ (∑ x_1, ∑ x_2, if x_2 ∈ Finset.Iio x_1 then 1 / ‖x x_1 - x x_2‖ else 0) = ∑ i, ∑ j < i, 1 / ‖x i - x j‖
      · simp only [Finset.sum_ite_mem,Finset.univ_inter]
      --> ⊢ (∑ x_1, ∑ x_2, if x_1 ∈ Finset.Iio x_2 then 1 / ‖x x_2 - x x_1‖ else 0) = ∑ i, ∑ j < i, 1 / ‖x i - x j‖
      · rw [Finset.sum_comm]; /-> ⊢ (∑ y, ∑ x_1, if x_1 ∈ Finset.Iio y then 1 / ‖x y - x x_1‖ else 0) = ∑ i, ∑ j < i, 1 / ‖x i - x j‖ -/ simp only [Finset.sum_ite_mem,Finset.univ_inter]
    rw [a,show Mo.potential x=coulomb nuclei x+nuclearRepulsion nuclei from rfl]
    --> ⊢ Ki (fderiv ℝ ψ x) / 2 + (coulomb nuclei x + nuclearRepulsion nuclei) * ψ x ^ 2 = en ψ x + Mo.groundEnergy * ψ x ^ 2
    simp only [en,Vt,c0,coulomb,b,d,Finset.sum_sub_distrib]; /-> ⊢ Ki (fderiv ℝ ψ x) / 2 + (∑ x_1, ∑ j < x_1, 1 / ‖x x_1 - x j‖ - ∑ x_1, vv (x x_1) + nuclearRepulsion nuclei) * ψ x ^ 2 = Ki (fderiv ℝ ψ x) / 2 + ((2 * ∑ x_1, ∑ j < x_1, 1 / ‖x x_1 - x j‖) / 2 - ∑ x_1, vv (x x_1) + (nuclearRepulsion nuclei - Mo.groundEnergy)) * ψ x ^ 2 + Mo.groundEnergy * ψ x ^ 2 -/ ring
  simp only [Particles.energy,e]
  --> ⊢ ∫ (x : Cfg), en ψ x = (∫ (x : Fin 18 → Space), en ψ x + Mo.groundEnergy * ψ x ^ 2) - Mo.groundEnergy
  rw [integral_add (stT h).ie ((stT h).i2.const_mul _),integral_const_mul,h.2.2.2]; /-> ⊢ ∫ (x : Cfg), en ψ x = (∫ (a : Cfg), en ψ a) + Mo.groundEnergy * 1 - Mo.groundEnergy -/ ring
lemma stB : BddBelow (Mo.energy '' {ψ | Mo.IsState ψ}) := by
  use Mo.groundEnergy+c0-8000
  --> ⊢ Mo.groundEnergy + c0 - 8000 ∈ lowerBounds (Mo.energy '' {ψ | Mo.IsState ψ})
  rintro _ ⟨ψ,h,rfl⟩
  --> ψ : (Fin 18 → Space) → ℝ;  h : ψ ∈ {ψ | Mo.IsState ψ}  ⊢ Mo.groundEnergy + c0 - 8000 ≤ Mo.energy ψ
  have a := (stT h).nb
  --> a : ∫ (x : Cfg), nn x (ψ x) (fderiv ℝ ψ x) ≤ (5 * ∫ (x : Cfg), en ψ x) + (40000 - 5 * c0) * ∫ (x : Cfg), ψ x ^ 2
  rw [stE h,h.2.2.2] at a
  --> a : ∫ (x : Cfg), nn x (ψ x) (fderiv ℝ ψ x) ≤ 5 * (Mo.energy ψ - Mo.groundEnergy) + (40000 - 5 * c0) * 1
  have : 0≤∫ x, nn x (ψ x) (fderiv ℝ ψ x) := integral_nonneg fun x => by
    --> x : Cfg  ⊢ 0 x ≤ nn x (ψ x) (fderiv ℝ ψ x)
    have := Wp_nn x; have := Finset.sum_nonneg (s := .univ) fun i _ => vv_nn (x i); have := Ki_nn (fderiv ℝ ψ x)
    --> this✝¹ : 0 ≤ Wp x;  this✝ : 0 ≤ ∑ i, vv (x i);  this : 0 ≤ Ki (fderiv ℝ ψ x)
    simp only [nn,Pi.zero_apply]; /-> ⊢ 0 ≤ Ki (fderiv ℝ ψ x) + (1 + Wp x + ∑ i, vv (x i)) * ψ x ^ 2 -/ positivity
  linarith
lemma en_mul (c : ℝ) {ψ} (h : Test ψ) (x) : en (fun x => c*ψ x) x=c^2*en ψ x := by
  simp [en,((h.D x).const_mul c).fderiv,Ki,sqn,Di_a,mul_pow,← Finset.mul_sum]; /-> ⊢ (c ^ 2 * ∑ i, ∑ i_1, (fderiv ℝ ψ x) (Pi.single i (ee i_1)) ^ 2) / 2 + Vt x * (c ^ 2 * ψ x ^ 2) = c ^ 2 * ((∑ i, ∑ k, (fderiv ℝ ψ x) (Pi.single i (ee k)) ^ 2) / 2 + Vt x * ψ x ^ 2) -/ ring
lemma stN {ψ : Cfg → ℝ} (d : ContDiff ℝ (⊤:ℕ∞) ψ) (s : HasCompactSupport ψ) (p : Pauli 9 ψ) {x} (n : ψ x≠0) : ∃ c : ℝ, 0<c ∧ Mo.IsState fun x => c*ψ x := by
  have h : Test ψ := ⟨d.of_le (by simp),s⟩
  have : 0<∫ x, ψ x^2 := integral_pos_of_integrable_nonneg_nonzero (x := x) (h.c.pow 2) h.i2 (fun x => sq_nonneg _) (by simpa)
  refine ⟨(√(∫ x, ψ x^2))⁻¹,by positivity,contDiff_const.mul d,s.mul_left,fun i j a b x => by simp [p i j a b],?_⟩
  --> ⊢ ∫ (x : Fin 18 → Space), (fun x => (√(∫ (x : Cfg), ψ x ^ 2))⁻¹ * ψ x) x ^ 2 = 1
  simp [mul_pow,integral_const_mul,sq_sqrt this.le,this.ne']
lemma pos0 {ψ : Cfg → ℝ} (d : ContDiff ℝ (⊤:ℕ∞) ψ) (s : HasCompactSupport ψ) (p : Pauli 9 ψ) : 0≤∫ x, en ψ x := by
  by_cases n : ψ=0
  --> n : ψ = 0
  · simp [n,en]
  --> n : ¬ψ = 0
  obtain ⟨x,n⟩ := ne_iff.1 n
  --> x : Cfg;  n : ψ x ≠ 0 x
  obtain ⟨c,a,h⟩ := stN d s p n
  --> c : ℝ;  a : 0 < c;  h : Mo.IsState fun x => c * ψ x
  have := (sub_nonneg.2 (csInf_le stB ⟨_,h,rfl⟩)).trans_eq (stE h).symm
  --> this : 0 ≤ ∫ (x : Cfg), en (fun x => c * ψ x) x
  simp only [en_mul c ⟨d.of_le (by simp),s⟩,integral_const_mul] at this
  --> this : 0 ≤ c ^ 2 * ∫ (a : Cfg), en ψ a
  exact nonneg_of_mul_nonneg_right this (by positivity)
lemma stEx : ∃ ψ, Mo.IsState ψ := by
  let b : ContDiffBump (0:Space) := ⟨100,200,by simp,by norm_num⟩
  obtain ⟨c,-,h⟩ := stN (ψ := fun x => (Matrix.vandermonde fun i => x i 0).det*∏ i, b (x i)) (x := fun i => (i.1:ℝ) • ee 0)
    (by simp only [Matrix.det_vandermonde]; /-> ⊢ ContDiff ℝ ↑⊤ fun x => (∏ i, ∏ j > i, ((x j).ofLp 0 - (x i).ofLp 0)) * ∏ i, ↑b (x i) -/ exact (contDiff_prod fun i _ => contDiff_prod fun j _ => by fun_prop).mul (contDiff_prod fun i _ => b.contDiff.comp (by fun_prop)))
    (.intro (isCompact_univ_pi fun _ => b.hasCompactSupport) fun x h => by
      --> x : Cfg;  h : x ∉ univ.pi fun x => tsupport ↑b
      --> ⊢ (Matrix.vandermonde fun i => (x i).ofLp 0).det * ∏ i, ↑b (x i) = 0
      simp only [mem_univ_pi,not_forall] at h; obtain ⟨i,h⟩ := h
      --> i : Fin 18;  h : x i ∉ tsupport ↑b
      rw [Finset.prod_eq_zero (Finset.mem_univ i) (by exact image_eq_zero_of_notMem_tsupport (f := b) h),mul_zero])
    (fun i j a _ x => by
      --> i j : Fin 18;  a : i ≠ j;  x✝ : ↑i < 9 ↔ ↑j < 9;  x : Fin 18 → Space
      --> ⊢ (fun x => (Matrix.vandermonde fun i => (x i).ofLp 0).det * ∏ i, ↑b (x i)) (x ∘ ⇑(Equiv.swap i j)) = -(fun x => (Matrix.vandermonde fun i => (x i).ofLp 0).det * ∏ i, ↑b (x i)) x
      dsimp only; rw [← neg_mul]; refine congrArg₂ _ ?_ (Equiv.prod_comp (Equiv.swap i j) fun i => b (x i))
      --> ⊢ (Matrix.vandermonde fun i_1 => ((x ∘ ⇑(Equiv.swap i j)) i_1).ofLp 0).det = -…
      exact (Matrix.det_permute (Equiv.swap i j) (Matrix.vandermonde fun i => x i 0)).trans (by rw [Equiv.Perm.sign_swap a]; generalize Matrix.det (R := ℝ) (n := Fin 18) _ = d; /-> d : ℝ  ⊢ ↑↑(-1) * d = -d -/ simp))
    (mul_ne_zero (Matrix.det_vandermonde_ne_zero_iff.2 fun i j h => by simpa [ee,Fin.ext_iff] using h) (Finset.prod_ne_zero_iff.2 fun i _ => by rw [b.one_of_mem_closedBall]; simp; simp [b,ee,norm_smul]; /-> i : Fin 18;  x✝ : i ∈ Finset.univ  ⊢ ↑i ≤ 100 -/ omega))
  --> c : ℝ;  h : Mo.IsState fun x => c * ((Matrix.vandermonde fun i => (x i).ofLp 0).det * ∏ i, ↑b (x i))
  exact ⟨_,h⟩
def pm (σ : Equiv.Perm (Fin 18)) : Cfg ≃L[ℝ] Cfg := (LinearEquiv.funCongrLeft ℝ Space σ).toContinuousLinearEquiv
lemma pm_i (σ : Equiv.Perm (Fin 18)) (G : Cfg → ℝ) : ∫ x : Cfg, G (x ∘ σ)=∫ x, G x :=
  (volume_measurePreserving_piCongrLeft (fun _ => Space) σ).symm.integral_comp' G
open Convolution in
theorem pos1 {ψ : Cfg → ℝ} (h : Test ψ) (p : Pauli 9 ψ) : 0≤∫ x, en ψ x := by
  let b (n : ℕ) : ContDiffBump (0:Space) := ⟨1/(n+1)/2,1/(n+1),by positivity,half_lt_self (by positivity)⟩
  let k (n) (x : Cfg) := ∏ i, (b n).normed volume (x i)
  have k0 (n x) : 0≤k n x := Finset.prod_nonneg fun i _ => (b n).nonneg_normed _
  have k1 (n) : ∫ x, k n x=1 := by
    simp only [k]; rw [integral_fintype_prod_volume_eq_prod (fun _ => (b n).normed volume)]; /-> ⊢ ∏ i, ∫ (x : Space), (b n).normed volume x = 1 -/ simp [ContDiffBump.integral_normed]
  have kd (n) : ContDiff ℝ (⊤:ℕ∞) (k n) := contDiff_prod fun i _ => (b n).contDiff_normed.comp (by fun_prop)
  have ks (n) : support (k n) ⊆ Metric.ball 0 (1/(n+1)) := fun x hx => by
    --> n : ℕ;  x : Cfg;  hx : x ∈ support (k n)  ⊢ x ∈ Metric.ball 0 (1 / (↑n + 1))
    rw [ball_pi _ (by positivity)]; intro i _
    --> i : Fin 18;  a✝ : i ∈ univ  ⊢ x i ∈ (fun b => Metric.ball (0 b) (1 / (↑n + 1))) i
    exact (b n).support_normed_eq.subset (Finset.prod_ne_zero_iff.1 hx i (by simp))
  have kp (n x) (σ : Equiv.Perm (Fin 18)) : k n (x ∘ σ)=k n x := Equiv.prod_comp σ fun i => (b n).normed volume (x i)
  clear_value k
  have ks1 (n) : support (k n) ⊆ Metric.ball 0 1 := (ks n).trans (Metric.ball_subset_ball (by rw [div_le_one (by positivity)]; /-> n : ℕ  ⊢ 1 ≤ ↑n + 1 -/ simp))
  have kc (n) : HasCompactSupport (k n) := .of_support_subset_isCompact (isCompact_closedBall 0 1) ((ks1 n).trans Metric.ball_subset_closedBall)
  have M {F : Type} [NormedAddCommGroup F] [NormedSpace ℝ F] [CompleteSpace F] {g : Cfg → F} (c : Continuous g) (s : HasCompactSupport g) {f : F → ℝ} (cf : Continuous f) (f0 : f 0=0) [ProperSpace F] {V : Cfg → ℝ} (l : LocallyIntegrable V) :
      Tendsto (fun n => ∫ x, V x*f ((k n ⋆ g) x)) atTop (𝓝 (∫ x, V x*f (g x))) := by
    obtain ⟨R,-,hR⟩ := s.exists_pos_le_norm
    --> R : ℝ;  hR : ∀ (x : Cfg), R ≤ ‖x‖ → g x = 0
    obtain ⟨C,hC⟩ := s.exists_bound_of_continuous c
    --> C : ℝ;  hC : ∀ (x : Cfg), ‖g x‖ ≤ C
    obtain ⟨D,hD⟩ := (isCompact_closedBall (0:F) C).exists_bound_of_continuousOn cf.continuousOn
    --> D : ℝ;  hD : ∀ x ∈ Metric.closedBall 0 C, ‖f x‖ ≤ D
    refine tendsto_integral_of_dominated_convergence ((Metric.closedBall 0 (R+1)).indicator fun x => ‖V x‖*D) (fun n => l.aestronglyMeasurable.mul (cf.comp (s.continuous_convolution_right _ (kd n).continuous.locallyIntegrable c)).aestronglyMeasurable)
      ((integrable_indicator_iff measurableSet_closedBall).2 ((l.integrableOn_isCompact (isCompact_closedBall _ _)).norm.mul_const _)) (fun n => .of_forall fun x => ?_) (.of_forall fun x => ((cf.tendsto _).comp ?_).const_mul _)
    --> n : ℕ;  x : Cfg  ⊢ ‖…‖ ≤ (Metric.closedBall 0 (R + 1)).indicator (fun x => ‖V x‖ * D) x
    · have d {e} (he : 0≤e) := dist_convolution_le (x₀ := x) (z₀ := 0) he (ks1 n) (k0 n) (k1 n) c.aestronglyMeasurable
      --> d : ∀ {e : ℝ}, 0 ≤ e → (∀ x_1 ∈ Metric.ball x 1, dist (g x_1) 0 ≤ e) → dist ((k n ⋆[ContinuousLinearMap.lsmul ℝ ℝ, volume] g) x) 0 ≤ e
      by_cases hx : x ∈ Metric.closedBall 0 (R+1)
      --> hx : x ∈ Metric.closedBall 0 (R + 1)
      · rw [indicator_of_mem hx,norm_mul]; gcongr
        --> ⊢ ‖f ((k n ⋆[ContinuousLinearMap.lsmul ℝ ℝ, volume] g) x)‖ ≤ D
        exact hD _ (d ((norm_nonneg _).trans (hC 0)) fun y _ => by simpa using hC y)
      --> hx : x ∉ Metric.closedBall 0 (R + 1)
      · rw [indicator_of_notMem hx,dist_le_zero.1 (d le_rfl fun y hy => dist_le_zero.2 (hR y ?_)),f0]; /-> ⊢ ‖V x * 0‖ ≤ 0 -/ simp
        --> y : Cfg;  hy : y ∈ Metric.ball x 1  ⊢ R ≤ ‖y‖
        simp at hx; /-> hx : R + 1 < ‖x‖ -/ linarith [mem_ball_iff_norm'.1 hy,norm_sub_norm_le x y]
    --> x : Cfg  ⊢ Tendsto (fun n => (k n ⋆[ContinuousLinearMap.lsmul ℝ ℝ, volume] g) x) atTop (𝓝 (g x))
    · exact convolution_tendsto_right (.of_forall k0) (.of_forall k1) (((Metric.nhds_basis_ball.smallSets).tendsto_right_iff).2 fun e he => (tendsto_one_div_add_atTop_nhds_zero_nat.eventually (gt_mem_nhds he)).mono fun n hn => (ks n).trans (Metric.ball_subset_ball hn.le)) (.of_forall fun _ => c.aestronglyMeasurable) ((c.tendsto x).comp tendsto_snd) tendsto_const_nhds
  have E {ψ} (h : Test ψ) : ∫ x, en ψ x=(∫ x, 2⁻¹*Ki (fderiv ℝ ψ x))+∫ x, Vt x*ψ x^2 := by
    rw [← integral_add (h.iK.const_mul _) (h.li liV)]; /-> ⊢ ∫ (x : Cfg), en ψ x = ∫ (a : Cfg), 2⁻¹ * Ki (fderiv ℝ ψ a) + Vt a * ψ a ^ 2 -/ simp only [en,div_eq_inv_mul]
  rw [E h]
  --> ⊢ 0 ≤ (∫ (x : Cfg), 2⁻¹ * Ki (fderiv ℝ ψ x)) + ∫ (x : Cfg), Vt x * ψ x ^ 2
  refine ge_of_tendsto' ((M h.c' (h.s.fderiv ℝ) Ki_c Ki_0 (locallyIntegrable_const _)).add (M h.c h.s (continuous_pow 2) (by simp) liV)) fun n => ?_
  --> n : ℕ
  --> ⊢ 0 ≤ (∫ (x : Cfg), 2⁻¹ * Ki ((k n ⋆[ContinuousLinearMap.lsmul ℝ ℝ, volume] fderiv ℝ ψ) x)) + ∫ (x : Cfg), Vt x * (k n ⋆[ContinuousLinearMap.lsmul ℝ ℝ, volume] ψ) x ^ 2
  have d : ContDiff ℝ (⊤:ℕ∞) (k n ⋆ ψ) := (kc n).contDiff_convolution_left _ (kd n) h.c.locallyIntegrable
  have s : HasCompactSupport (k n ⋆ ψ) := (kc n).convolution _ h.s
  have e (x) : fderiv ℝ (k n ⋆ ψ) x=(k n ⋆ fderiv ℝ ψ) x := (h.s.hasFDerivAt_convolution_right _ (kd n).continuous.locallyIntegrable h.d x).fderiv
  simp only [← e]; rw [← E ⟨d.of_le (by simp),s⟩]
  --> ⊢ 0 ≤ ∫ (x : Cfg), en (k n ⋆[ContinuousLinearMap.lsmul ℝ ℝ, volume] ψ) x
  refine pos0 d s fun i j a b x => ?_
  --> i j : Fin 18;  a : i ≠ j;  b : ↑i < 9 ↔ ↑j < 9;  x : Fin 18 → Space
  --> ⊢ … (x ∘ ⇑(Equiv.swap i j)) = -(k n ⋆[ContinuousLinearMap.lsmul ℝ ℝ, volume] ψ) x
  simp only [convolution_lsmul]; rw [← pm_i (Equiv.swap i j),← integral_neg]
  --> ⊢ ∫ (x_1 : Cfg), k n (x_1 ∘ ⇑(Equiv.swap i j)) • ψ (x ∘ ⇑(Equiv.swap i j) - x_1 ∘ ⇑(Equiv.swap i j)) = ∫ (a : Cfg), -(k n a • ψ (x - a))
  congr 1; ext y; rw [kp,← smul_neg,← p i j a b]; /-> y : Cfg  ⊢ k n y • ψ (x ∘ ⇑(Equiv.swap i j) - y ∘ ⇑(Equiv.swap i j)) = k n y • ψ ((x - y) ∘ ⇑(Equiv.swap i j)) -/ rfl
def Pj (f : Space → ℝ) (ψ : Cfg → ℝ) (i : Fin 18) (x : Cfg) := f (x i)*∫ y, f y*ψ (update x i y)
theorem pauli {f : Space → ℝ} (c : Continuous f) (s : HasCompactSupport f) {L} (L0 : 0<L) (hL : ∫ y, f y^2≤L) {ψ} (h : Test ψ) (p : Pauli 9 ψ) :
    (∀ i, Integrable fun x => Pj f ψ i x*ψ x) ∧ ∫ x, ∑ i, Pj f ψ i x*ψ x≤2*L*∫ x, ψ x^2 := by
  have cψ := h.c
  --> cψ : Continuous ψ
  let P := Pj f ψ
  have cP (i) : Continuous (P i) := by
    refine Continuous.mul (by fun_prop) ((continuous_parametric_integral_of_continuous (μ := volume) (f := fun x y => f y*ψ (update x i y)) (by unfold uncurry; fun_prop) s).congr fun x => ?_)
    --> x : Fin 18 → Space
    --> ⊢ ∫ (y : Space) in tsupport f, f y * ψ (update x i y) = ∫ (y : Space), f y * ψ (update x i y)
    exact setIntegral_eq_integral_of_forall_compl_eq_zero fun y hy => by simp [image_eq_zero_of_notMem_tsupport hy]
  have sP (i) : HasCompactSupport (P i) := by
    refine .intro ((IsCompact.prod h.s s).image (continuous_update i)) fun x hx => ?_
    --> x : Cfg;  hx : x ∉ (fun f => update f.1 i f.2) '' tsupport ψ ×ˢ tsupport f  ⊢ P i x = 0
    by_contra n
    --> n : ¬P i x = 0  ⊢ False
    obtain ⟨a,b⟩ := mul_ne_zero_iff.1 n
    --> a : f (x i) ≠ 0;  b : ∫ (y : Space), f y * ψ (update x i y) ≠ 0
    obtain ⟨y,b⟩ := exists_ne_zero_of_integral_ne_zero b
    --> y : Space;  b : f y * ψ (update x i y) ≠ 0
    exact hx ⟨(update x i y,x i),⟨subset_tsupport _ (right_ne_zero_of_mul b),subset_tsupport _ a⟩,by simp⟩
  have I (i) {g : Cfg → ℝ} (c : Continuous g) : Integrable fun x => P i x*g x := ((cP i).mul c).integrable_of_hasCompactSupport (sP i).mul_right
  have J (i x) (g : Space → ℝ) : ∫ y, P i (update x i y)*g y=(∫ y, f y*ψ (update x i y))*∫ y, f y*g y := by
    rw [← integral_const_mul]; congr 1; ext y; simp only [P,Pj,update_self,update_idem]; /-> y : Space  ⊢ (f y * ∫ (y : Space), f y * ψ (update x i y)) * g y = (∫ (y : Space), f y * ψ (update x i y)) * (f y * g y) -/ ring
  have K (i j : Fin 18) (e : i.1<9 ↔ j.1<9) : Ge (fun x => P i x*((if i=j then L*ψ x else 0)-P j x)) 0 := by
    refine .sl i (I i (by split_ifs <;> fun_prop)) fun x => ?_
    --> x : Fin 18 → Space
    --> ⊢ 0 ≤ ∫ (y : Space), P i (update x i y) * ((if i = j then L * ψ (update x i y) else 0) - P j (update x i y))
    by_cases n : i=j
    --> n : i = j
    · subst n; rw [J]; simp only [if_true,P,Pj,update_self,update_idem]
      --> e : ↑i < 9 ↔ ↑i < 9
      --> ⊢ 0 ≤ (∫ (y : Space), f y * ψ (update x i y)) * ∫ (y : Space), f y * (L * ψ (update x i y) - f y * ∫ (y : Space), f y * ψ (update x i y))
      generalize hm : ∫ y, f y*ψ (update x i y)=m
      --> m : ℝ;  hm : ∫ (y : Space), f y * ψ (update x i y) = m
      --> ⊢ 0 ≤ m * ∫ (y : Space), f y * (L * ψ (update x i y) - f y * m)
      simp_rw [show ∀ a b : ℝ, a*(L*b-a*m)=L*(a*b)-m*(a*a) from fun _ _ => by ring]
      --> ⊢ 0 ≤ m * ∫ (y : Space), L * (f y * ψ (update x i y)) - m * (f y * f y)
      have I {g : Space → ℝ} (d : Continuous g) : Integrable fun y => f y*g y := (c.mul d).integrable_of_hasCompactSupport s.mul_right
      rw [integral_sub ((I (by fun_prop)).const_mul _) ((I c).const_mul _)]
      --> ⊢ 0 ≤ m * ((∫ (a : Space), L * (f a * ψ (update x i a))) - ∫ (a : Space), m * (f a * f a))
      simp only [integral_const_mul,hm,← sq]; /-> ⊢ 0 ≤ m * (L * m - m * ∫ (a : Space), f a ^ 2) -/ nlinarith [sq_nonneg m]
    --> n : ¬i = j
    let F (y z) := f y*(f z*ψ (update (update x i y) j z))
    have a (y z) : F z y= -F y z := by
      have : update (update x i z) j y=update (update x i y) j z ∘ Equiv.swap i j := by
        ext1 k; simp only [comp,update_apply,Equiv.swap_apply_def]; /-> k : Fin 18  ⊢ (if k = j then y else if k = i then z else x k) = if (if k = i then j else if k = j then i else k) = j then z else if (if k = i then j else if k = j then i else k) = i then y else x (if k = i then j else if k = j then i else k) -/ grind
      simp only [F,this,p i j n e]; /-> ⊢ f z * (f y * -ψ (update (update x i y) j z)) = -(f y * (f z * ψ (update (update x i y) j z))) -/ ring
    have b : ∫ y, ∫ z, F y z= -∫ y, ∫ z, F y z := by
      simp only [← integral_neg,← a]
      --> ⊢ ∫ (y : Space) (z : Space), F y z = ∫ (a : Space) (a_1 : Space), F a_1 a
      refine integral_integral_swap_of_hasCompactSupport (by unfold uncurry F; fun_prop) (.intro (IsCompact.prod s s) fun q hq => ?_)
      --> q : Space × Space;  hq : q ∉ tsupport f ×ˢ tsupport f  ⊢ uncurry F q = 0
      rcases not_and_or.1 hq with k|k <;> simp [uncurry,F,image_eq_zero_of_notMem_tsupport k]
    have b := self_eq_neg.1 b
    --> b : ∫ (y : Space) (z : Space), F y z = 0
    simp only [F,integral_const_mul] at b
    --> b : ∫ (y : Space), f y * ∫ (a : Space), f a * ψ (update (update x i y) j a) = 0
    rw [J]; /-> ⊢ 0 ≤ (∫ (y : Space), f y * ψ (update x i y)) * ∫ (y : Space), f y * … -/ simp [n,P,Pj,Ne.symm n,integral_neg,mul_left_comm _ (f (x j)),integral_const_mul,b]
  have B (S : Finset (Fin 18)) (e : ∀ i ∈ S, ∀ j ∈ S, (i.1<9 ↔ j.1<9)) : ∫ x, ∑ i ∈ S, P i x*ψ x≤L*∫ x, ψ x^2 := by
    have := (((Ge.sum S fun i a => Ge.sum S fun j b => K i j (e i a j b)).add (.of (integrable_finset_sum S fun i _ => I i cψ) L)).add (.of h.i2 (-L^2))).fin (.of_forall fun x => by
      --> x : Cfg
      --> ⊢ ∑ i ∈ S, ∑ i_1 ∈ S, P i x * ((if i = i_1 then L * ψ x else 0) - P i_1 x) + L * ∑ i ∈ S, P i x * ψ x + -L ^ 2 * ψ x ^ 2 ≤ 0
      simp +contextual only [← Finset.mul_sum,Finset.sum_sub_distrib,Finset.sum_ite_eq,if_true,← Finset.sum_mul]
      --> ⊢ (∑ i ∈ S, P i x) * (L * ψ x - ∑ i ∈ S, P i x) + L * ((∑ i ∈ S, P i x) * ψ x) + -L ^ 2 * ψ x ^ 2 ≤ 0
      linarith [sq_nonneg (L*ψ x-∑ i ∈ S, P i x)])
    --> this : (0 + L * ∫ (x : Cfg), ∑ i ∈ S, P i x * ψ x) + -L ^ 2 * ∫ (x : Cfg), ψ x ^ 2 ≤ 0
    exact le_of_mul_le_mul_left (by linarith) L0
  refine ⟨fun i => I i cψ,?_⟩
  --> ⊢ ∫ (x : Cfg), ∑ i, Pj f ψ i x * ψ x ≤ 2 * L * ∫ (x : Fin 18 → Space), ψ x ^ 2
  have a := B {i | i.1<9} (by simp +contextual)
  --> a : ∫ (x : Cfg), ∑ i with ↑i < 9, P i x * ψ x ≤ L * ∫ (x : Fin 18 → Space), ψ x ^ 2
  have b := B {i | ¬i.1<9} (by grind)
  --> b : ∫ (x : Cfg), ∑ i with ¬↑i < 9, P i x * ψ x ≤ L * ∫ (x : Fin 18 → Space), ψ x ^ 2
  rw [integral_finset_sum _ fun i _ => I i cψ] at a b ⊢
  --> a : ∑ i with ↑i < 9, ∫ (a : Cfg), P i a * ψ a ≤ L * ∫ (x : Fin 18 → Space), ψ x ^ 2
  --> b : ∑ i with ¬↑i < 9, ∫ (a : Cfg), P i a * ψ a ≤ L * ∫ (x : Fin 18 → Space), ψ x ^ 2
  --> ⊢ ∑ i, ∫ (a : Cfg), P i a * ψ a ≤ 2 * L * ∫ (x : Fin 18 → Space), ψ x ^ 2
  rw [← Finset.sum_filter_add_sum_filter_not _ fun i : Fin 18 => i.1<9]; /-> ⊢ (∑ x with ↑x < 9, ∫ (a : Cfg), P x a * ψ a) + ∑ x with ¬↑x < 9, ∫ (a : Cfg), P x a * ψ a ≤ … -/ linarith
end
end
section
open MeasureTheory Set Filter Topology Real Function
noncomputable section
def PP (i : Fin 18) (ψ : Cfg → ℝ) := ∀ a b : Fin 18, a≠i → b≠i → a≠b → (a.1<9 ↔ b.1<9) → ∀ x, ψ (x ∘ Equiv.swap a b)= -ψ x
lemma Test.pm {ψ : Cfg → ℝ} (h : Test ψ) (σ : Equiv.Perm (Fin 18)) : Test fun x : Cfg => ψ (x ∘ σ) := ⟨h.d.comp (_root_.pm σ).contDiff,h.s.comp_homeomorph (_root_.pm σ).toHomeomorph⟩
lemma en_pm {ψ : Cfg → ℝ} (h : Test ψ) (σ : Equiv.Perm (Fin 18)) (x) : en (fun x => ψ (x ∘ σ)) x=en ψ (x ∘ σ) := by
  have d : fderiv ℝ (fun x : Cfg => ψ (x ∘ σ)) x=(fderiv ℝ ψ (x ∘ σ)).comp (pm σ).toContinuousLinearMap := ((h.D _).comp x (pm σ).hasFDerivAt).fderiv
  have a (P : Cfg →L[ℝ] ℝ) : Ki P=Ki (P.comp (pm σ).toContinuousLinearMap) := by
    refine Fintype.sum_equiv σ _ _ fun i => congrArg sqn ?_
    --> i : Fin 18  ⊢ Di P i = Di (P ∘SL ↑(pm σ)) (σ i)
    ext1 y; refine congrArg P (funext fun j => ?_)
    --> y : Space;  j : Fin 18
    --> ⊢ ↑(ContinuousLinearMap.single ℝ (fun x => Space) i) y j = ↑↑(pm σ) (↑(ContinuousLinearMap.single ℝ (fun x => Space) (σ i)) y) j
    change (Pi.single i y : Cfg) j=(Pi.single (σ i) y : Cfg) (σ j); simp [Pi.single_apply]
  have b : Wp (x ∘ σ)=Wp x := Fintype.sum_equiv σ _ _ fun i => Fintype.sum_equiv σ _ _ fun j => rfl
  simp only [en,d,← a,Vt,b,comp_apply,Equiv.sum_comp σ fun i => vv (x i)]
lemma en_loc {f g : Cfg → ℝ} {x} (h : f =ᶠ[𝓝 x] g) : en f x=en g x := by simp only [en,h.fderiv_eq,h.eq_of_nhds]
lemma pos2 {ψ i} (h : Test ψ) (p : PP i ψ) (s : ∀ x ∈ tsupport ψ, ∀ j, j≠i → ‖x j‖<‖x i‖) : 0≤∫ x, en ψ x := by
  let c (j : Fin 18) : ℝ := if j=i then 1 else if (j.1<9 ↔ i.1<9) then -1 else 0
  let g (j) (x : Cfg) := c j*ψ (x ∘ Equiv.swap i j)
  have T (j) : Test (g j) := ⟨contDiff_const.mul (h.pm _).d,(h.pm _).s.mul_left⟩
  have P := pos1 (ψ := fun x => ∑ j, g j x) ⟨.sum fun j _ => (T j).d,by rw [← Finset.sum_fn]; exact HasCompactSupport.finset_sum fun j _ => (T j).s⟩ (by
    --> ⊢ Pauli 9 fun x => ∑ j, g j x
    intro a b n e x
    --> a b : Fin 18;  n : a ≠ b;  e : ↑a < 9 ↔ ↑b < 9;  x : Fin 18 → Space
    --> ⊢ (fun x => ∑ j, g j x) (x ∘ ⇑(Equiv.swap a b)) = -(fun x => ∑ j, g j x) x
    dsimp only; rw [← Finset.sum_neg_distrib]
    --> ⊢ ∑ j, g j (x ∘ ⇑(Equiv.swap a b)) = ∑ x_1, -g x_1 x
    have Q (a b : Fin 18) (n : a≠b) (e : a.1<9 ↔ b.1<9) (ha : a≠i) (hb : b≠i) {σ τ : Fin 18 → Fin 18} (E : ∀ k, σ k=τ (Equiv.swap a b k)) : ψ (x ∘ σ)= -ψ (x ∘ τ) := by
      rw [← p a b ha hb n e,funext E]; /-> ⊢ ψ (x ∘ fun x => τ ((Equiv.swap a b) x)) = ψ ((x ∘ τ) ∘ ⇑(Equiv.swap a b)) -/ rfl
    wlog hb : b≠i generalizing a b
    --> this : ∀ (a b : Fin 18), a ≠ b → (↑a < 9 ↔ ↑b < 9) → b ≠ i → ∑ j, g j (x ∘ ⇑(Equiv.swap a b)) = ∑ x_1, -g x_1 x
    --> hb : ¬b ≠ i
    · rw [Equiv.swap_comm]; /-> ⊢ ∑ j, g j (x ∘ ⇑(Equiv.swap b a)) = ∑ x_1, -g x_1 x -/ exact this b a n.symm e.symm (by grind)
    --> hb : b ≠ i
    refine Fintype.sum_equiv (Equiv.swap a b) _ _ fun j => ?_
    --> j : Fin 18  ⊢ g j (x ∘ ⇑(Equiv.swap a b)) = -g ((Equiv.swap a b) j) x
    simp only [g,comp_assoc]
    --> ⊢ c j * ψ (x ∘ ⇑(Equiv.swap a b) ∘ ⇑(Equiv.swap i j)) = -(c ((Equiv.swap a b) j) * ψ (x ∘ ⇑(Equiv.swap i ((Equiv.swap a b) j))))
    by_cases ha : a=i
    --> ha : a = i
    · subst ha
      --> p : PP a ψ;  s : ∀ x ∈ tsupport ψ, ∀ (j : Fin 18), j ≠ a → ‖x j‖ < ‖x a‖
      --> Q : ∀ (a_1 b : Fin 18), a_1 ≠ b → (↑a_1 < 9 ↔ ↑b < 9) → a_1 ≠ a → b ≠ a → ∀ {σ τ : Fin 18 → Fin 18}, (∀ (k : Fin 18), σ k = τ ((Equiv.swap a_1 b) k)) → ψ (x ∘ σ) = -ψ (x ∘ τ)
      --> hb : b ≠ a
      --> ⊢ c j * ψ (x ∘ ⇑(Equiv.swap a b) ∘ ⇑(Equiv.swap a j)) = -(c ((Equiv.swap a b) j) * ψ (x ∘ ⇑(Equiv.swap a ((Equiv.swap a b) j))))
      by_cases h1 : j=a
      --> h1 : j = a
      · simp [h1,c,hb,e]
      --> h1 : ¬j = a
      by_cases h2 : j=b
      --> h2 : j = b
      · simp [h2,c,hb,e,comp_def]
      --> h2 : ¬j = b
      rw [Equiv.swap_apply_of_ne_of_ne h1 h2]
      --> ⊢ c j * ψ (x ∘ ⇑(Equiv.swap a b) ∘ ⇑(Equiv.swap a j)) = -(c j * ψ (x ∘ ⇑(Equiv.swap a j)))
      by_cases h3 : (j.1<9 ↔ a.1<9)
      --> h3 : ↑j < 9 ↔ ↑a < 9
      · rw [Q j b h2 (h3.trans e) h1 hb (τ := Equiv.swap a j) (fun k => by simp only [comp,Equiv.swap_apply_def]; grind)]; /-> ⊢ c j * -ψ (x ∘ ⇑(Equiv.swap a j)) = -(c j * ψ (x ∘ ⇑(Equiv.swap a j))) -/ ring
      --> h3 : ¬(↑j < 9 ↔ ↑a < 9)
      · simp [c,h1,h3]
    --> ha : ¬a = i
    have : c (Equiv.swap a b j)=c j := by
      rw [Equiv.swap_apply_def]; split_ifs with h1 h1
      --> h1 : j = a  ⊢ c b = c j
      · simp [c,h1,ha,hb,e]
      --> h1✝ : ¬j = a;  h1 : j = b  ⊢ c a = c j
      · simp [c,h1,ha,hb,e]
      --> h1✝ : ¬j = a;  h1 : ¬j = b  ⊢ c j = c j
      · rfl
    rw [this,Q a b n e ha hb (τ := Equiv.swap i (Equiv.swap a b j)) (fun k => by rw [comp_apply,(Equiv.swap a b).injective.map_swap,Equiv.swap_apply_of_ne_of_ne (Ne.symm ha) hb.symm])]; /-> ⊢ c j * -ψ (x ∘ ⇑(Equiv.swap i ((Equiv.swap a b) j))) = -(c j * ψ (x ∘ ⇑(Equiv.swap i ((Equiv.swap a b) j)))) -/ ring)
  --> P : 0 ≤ ∫ (x : Cfg), en (fun x => ∑ j, g j x) x
  have E (x) : en (fun x => ∑ j, g j x) x=∑ j, en (g j) x := by
    obtain ⟨k,hk⟩ := Finite.exists_max fun j => ‖x j‖
    --> k : Fin 18;  hk : ∀ (x_1 : Fin 18), ‖x x_1‖ ≤ ‖x k‖
    have z (j) (n : j≠k) : g j =ᶠ[𝓝 x] 0 := by
      have : x ∘ Equiv.swap i j ∉ tsupport ψ := fun m => by
        --> m : x ∘ ⇑(Equiv.swap i j) ∈ tsupport ψ  ⊢ False
        have := s _ m (Equiv.swap i j k) (by simpa [Equiv.swap_apply_eq_iff] using n.symm)
        --> this : ‖(x ∘ ⇑(Equiv.swap i j)) ((Equiv.swap i j) k)‖ < ‖(x ∘ ⇑(Equiv.swap i j)) i‖
        simp at this; /-> this : ‖x k‖ < ‖x j‖ -/ linarith [hk j]
      exact (((pm (Equiv.swap i j)).continuous.tendsto x).eventually (notMem_tsupport_iff_eventuallyEq.1 this)).mono fun y hy => mul_eq_zero_of_right _ hy
    rw [Fintype.sum_eq_single k fun j n => (en_loc (z j n)).trans (by simp [en])]
    --> ⊢ en (fun x => ∑ j, g j x) x = en (g k) x
    exact en_loc ((eventually_all.2 fun j => eventually_all.2 (z j)).mono fun y hy => Fintype.sum_eq_single k hy)
  simp only [E] at P
  --> P : 0 ≤ ∫ (x : Cfg), ∑ j, en (g j) x
  rw [integral_finset_sum _ fun j _ => (T j).ie] at P
  --> P : 0 ≤ ∑ i, ∫ (a : Cfg), en (g i) a
  simp only [g,en_mul _ (h.pm _),en_pm h,integral_const_mul,pm_i _ (en ψ),← Finset.sum_mul] at P
  --> P : 0 ≤ (∑ i, c i ^ 2) * ∫ (x : Cfg), en ψ x
  exact nonneg_of_mul_nonneg_right P (Finset.sum_pos' (fun _ _ => sq_nonneg _) ⟨i,by simp [c]⟩)
def piL (A : Fin 18 → Space →L[ℝ] Space) : Cfg →L[ℝ] Cfg := .pi fun i => (A i).comp (.proj i)
lemma trans1 (f : Fin 18 → Space ≃ₜ Space) {A : Fin 18 → Space → Space →L[ℝ] Space} (d : ∀ i y, HasFDerivAt (f i) (A i y) y) (c : ∀ i, ContDiff ℝ 1 (f i)) (J : ∀ i y, 0<(A i y).det) {ψ : Cfg → ℝ} (h : Test ψ) :
    ∃ χ : Cfg → ℝ, Test χ ∧ (∀ x, χ x=ψ fun i => (f i).symm (x i)) ∧ (∀ (x : Cfg) i v, Di (fderiv ℝ χ fun i => f i (x i)) i (A i (x i) v)=Di (fderiv ℝ ψ x) i v) ∧
    Ge (fun x => (∏ i, (A i (x i)).det)*(Ki (fderiv ℝ χ fun i => f i (x i))/2+Vt (fun i => f i (x i))*ψ x^2)) (∫ x, en χ x) := by
  let F := Homeomorph.piCongrRight f
  have D (x : Cfg) : HasFDerivAt F (piL fun i => A i (x i)) x := hasFDerivAt_pi.2 fun i => (d i (x i)).comp x (hasFDerivAt_apply i x)
  have T : Test (ψ ∘ F.symm) := ⟨h.d.comp (contDiff_pi.2 fun i => ((f i).contDiff_symm (f₀' := fun y => (A i y).toContinuousLinearEquivOfDetNeZero (J i y).ne') (by simpa using d i) (c i)).comp (contDiff_apply ℝ _ i)),h.s.comp_homeomorph _⟩
  refine ⟨_,T,fun _ => rfl,fun x i v => ?_,?_⟩
  --> x : Cfg;  i : Fin 18;  v : Space
  --> ⊢ (Di (fderiv ℝ (ψ ∘ ⇑F.symm) fun i => (f i) (x i)) i) ((A i (x i)) v) = (Di (fderiv ℝ ψ x) i) v
  · have := ((T.D _).comp x (D x)).fderiv
    --> this : fderiv ℝ ((ψ ∘ ⇑F.symm) ∘ ⇑F) x = fderiv ℝ (ψ ∘ ⇑F.symm) (F x) ∘SL piL fun i => A i (x i)
    rw [show (ψ ∘ F.symm) ∘ F=ψ by ext; simp] at this
    --> this : fderiv ℝ ψ x = fderiv ℝ (ψ ∘ ⇑F.symm) (F x) ∘SL piL fun i => A i (x i)
    rw [this]; refine congrArg (fderiv ℝ (ψ ∘ F.symm) (F x)) (funext fun j => ?_)
    --> j : Fin 18
    --> ⊢ ↑(ContinuousLinearMap.single ℝ (fun x => Space) i) ((A i (x i)) v) j = ↑(piL fun i => A i (x i)) (↑(ContinuousLinearMap.single ℝ (fun x => Space) i) v) j
    by_cases e : j=i <;> simp [piL,e]
  --> ⊢ Ge (fun x => (∏ i, (A i (x i)).det) * (Ki (fderiv ℝ (ψ ∘ ⇑F.symm) fun i => (f i) (x i)) / 2 + (Vt fun i => (f i) (x i)) * ψ x ^ 2)) (∫ (x : Cfg), en (ψ ∘ ⇑F.symm) x)
  have a := integral_image_eq_integral_abs_det_fderiv_smul volume .univ (fun x _ => (D x).hasFDerivWithinAt) F.injective.injOn (en (ψ ∘ F.symm))
  --> a : ∫ (x : Cfg) in ⇑F '' univ, en (ψ ∘ ⇑F.symm) x = ∫ (x : Cfg) in univ, |(piL fun i => A i (x i)).det| • en (ψ ∘ ⇑F.symm) (F x)
  have b := (integrableOn_image_iff_integrableOn_abs_det_fderiv_smul volume .univ (fun x _ => (D x).hasFDerivWithinAt) F.injective.injOn _).1 T.ie.integrableOn
  --> b : IntegrableOn (fun x => |(piL fun i => A i (x i)).det| • en (ψ ∘ ⇑F.symm) (F x)) univ volume
  have e (x : Cfg) : |(piL fun i => A i (x i)).det|=∏ i, (A i (x i)).det := by rw [piL,ContinuousLinearMap.det_pi,abs_of_pos (Finset.prod_pos fun i _ => J i _)]
  simp only [e,image_univ,F.range_coe,Measure.restrict_univ,integrableOn_univ,smul_eq_mul,en,comp_apply,F.symm_apply_apply] at a b
  --> a : ∫ (x : Cfg), Ki (fderiv ℝ (ψ ∘ ⇑F.symm) x) / 2 + Vt x * ψ (F.symm x) ^ 2 = ∫ (x : Cfg), (∏ i, (A i (x i)).det) * (Ki (fderiv ℝ (ψ ∘ ⇑F.symm) (F x)) / 2 + Vt (F x) * ψ x ^ 2)
  --> b : Integrable (fun x => (∏ i, (A i (x i)).det) * (Ki (fderiv ℝ (ψ ∘ ⇑F.symm) (F x)) / 2 + Vt (F x) * ψ x ^ 2)) volume
  exact ⟨b,a.le⟩
def Vr (i : Fin 18) (x : Cfg) := Vt x+vv (x i)-∑ j, ‖x i-x j‖⁻¹
lemma Vr_eq (i x) : Vr i x=(∑ a, ∑ b, ‖x (i.succAbove a)-x (i.succAbove b)‖⁻¹)/2-∑ a, vv (x (i.succAbove a))+c0 := by
  simp only [Vr,Vt,Wp,Fin.sum_univ_succAbove _ i,Finset.sum_add_distrib,norm_sub_rev _ (x i)]; simp; /-> ⊢ (∑ i_1, ‖x i - x (i.succAbove i_1)‖⁻¹ + (∑ x_1, ‖x i - x (i.succAbove x_1)‖⁻¹ + ∑ x_1, ∑ i_1, ‖x (i.succAbove x_1) - x (i.succAbove i_1)‖⁻¹)) / 2 - (vv (x i) + ∑ i_1, vv (x (i.succAbove i_1))) + c0 + vv (x i) - ∑ i_1, ‖x i - x (i.succAbove i_1)‖⁻¹ = (∑ x_1, ∑ i_1, ‖x (i.succAbove x_1) - x (i.succAbove i_1)‖⁻¹) / 2 - ∑ i_1, vv (x (i.succAbove i_1)) + c0 -/ ring
def rest (i : Fin 18) (ψ : Cfg → ℝ) (x : Cfg) := (∑ a, sqn (Di (fderiv ℝ ψ x) (i.succAbove a)))/2+Vr i x*ψ x^2
lemma Test.ir {ψ} (h : Test ψ) (i) : Integrable (rest i ψ) := ((integrable_finset_sum _ fun _ _ => h.ik _).div_const 2).add (h.li ((liV.add (liv i)).sub (liU i)))
lemma pos3 {ψ i} (h : Test ψ) (p : PP i ψ) : 0≤∫ x, rest i ψ x := by
  obtain ⟨R,R0,hR⟩ := h.s.isBounded.exists_pos_norm_le
  --> R : ℝ;  R0 : R > 0;  hR : ∀ x ∈ tsupport ψ, ‖x‖ ≤ R
  have H (t : ℝ) (t0 : 0<t) : 0≤(∫ x, rest i ψ x)+t⁻¹^2/2*(∫ x, sqn (Di (fderiv ℝ ψ x) i))+18*t⁻¹*∫ x, ψ x^2 := by
    let s (j) := if j=i then t else 1
    let a (j) : Space := if j=i then (t*R+R+t) • ee 0 else 0
    have s0 (j) : 0<s j := by simp only [s]; /-> ⊢ 0 < if j = i then t else 1 -/ split_ifs <;> positivity
    let f (j) := (Homeomorph.smulOfNeZero (s j) (s0 j).ne').trans (Homeomorph.addRight (a j))
    have fe (j y) : f j y=s j • y+a j := rfl
    have f1 (j) (n : j≠i) (y) : f j y=y := by simp [fe,s,a,n]
    have J (j) : 0<(s j • ContinuousLinearMap.id ℝ Space).det := by simpa [ContinuousLinearMap.det] using pow_pos (s0 j) 3
    have far (x) (hx : x ∈ tsupport ψ) (j) (n : j≠i) : ‖f j (x j)‖+t≤‖f i (x i)‖ := by
      have b (j) := (norm_le_pi_norm x j).trans (hR x hx)
      --> b : ∀ (j : Fin 18), ‖x j‖ ≤ R
      have c := norm_sub_le (f i (x i)) (t • x i)
      --> c : ‖(f i) (x i) - t • x i‖ ≤ ‖(f i) (x i)‖ + ‖t • x i‖
      rw [show f i (x i)-t • x i=(t*R+R+t) • ee 0 by simp [fe,s,a],norm_smul,norm_smul,norm_of_nonneg t0.le,norm_of_nonneg (by positivity)] at c
      --> c : (t * R + R + t) * ‖ee 0‖ ≤ ‖(f i) (x i)‖ + t * ‖x i‖
      simp [ee] at c; rw [f1 j n]; /-> c : t * R + R + t ≤ ‖(f i) (x i)‖ + t * ‖x i‖  ⊢ ‖x j‖ + t ≤ ‖(f i) (x i)‖ -/ nlinarith [b i,b j]
    obtain ⟨χ,T,e,d,G⟩ := trans1 f (A := fun j _ => s j • ContinuousLinearMap.id ℝ Space) (fun j y => by exact ((hasFDerivAt_id (𝕜 := ℝ) y).const_smul (s j)).add_const (a j)) (fun j => (contDiff_id.const_smul (s j)).add contDiff_const) (fun j _ => J j) h
    --> χ : Cfg → ℝ;  T : Test χ;  e : ∀ (x : Cfg), χ x = ψ fun i => (f i).symm (x i)
    --> d : ∀ (x : Cfg) (i : Fin 18) (v : Space), (Di (fderiv ℝ χ fun i => (f i) (x i)) i) ((s i • ContinuousLinearMap.id ℝ Space) v) = (Di (fderiv ℝ ψ x) i) v
    --> G : Ge (fun x => (∏ i, (s i • ContinuousLinearMap.id ℝ Space).det) * (Ki (fderiv ℝ χ fun i => (f i) (x i)) / 2 + (Vt fun i => (f i) (x i)) * ψ x ^ 2)) (∫ (x : Cfg), en χ x)
    clear_value f
    have P := pos2 (i := i) T (fun u v hu hv n k x => by
      --> u v : Fin 18;  hu : u ≠ i;  hv : v ≠ i;  n : u ≠ v;  k : ↑u < 9 ↔ ↑v < 9;  x : Fin 18 → Space
      --> ⊢ χ (x ∘ ⇑(Equiv.swap u v)) = -χ x
      have f2 (j) (n : j≠i) (y) : (f j).symm y=y := (f j).symm_apply_eq.2 (f1 j n y).symm
      rw [e,e,← p u v hu hv n k]; congr 1; ext1 j
      --> j : Fin 18
      --> ⊢ (f j).symm ((x ∘ ⇑(Equiv.swap u v)) j) = ((fun i => (f i).symm (x i)) ∘ ⇑(Equiv.swap u v)) j
      simp only [comp,Equiv.swap_apply_def]; split_ifs with q q <;> simp [*,f2 u hu,f2 v hv]) (fun x hx j n => by
      --> x : Cfg;  hx : x ∈ tsupport χ;  j : Fin 18;  n : j ≠ i  ⊢ ‖x j‖ < ‖x i‖
      rw [funext e] at hx
      --> hx : x ∈ tsupport fun x => ψ fun i => (f i).symm (x i)
      have := far _ (tsupport_comp_subset_preimage ψ (f := fun (x : Cfg) i => (f i).symm (x i)) (by fun_prop) hx) j n
      --> this : ‖(f j) ((fun x i => (f i).symm (x i)) x j)‖ + t ≤ ‖(f i) ((fun x i => (f i).symm (x i)) x i)‖
      simp at this; /-> this : ‖x j‖ + t ≤ ‖x i‖ -/ linarith)
    --> P : 0 ≤ ∫ (x : Cfg), en χ x
    have P := P.trans G.2
    --> P : 0 ≤ ∫ (x : Cfg), (fun x => (∏ i, (s i • ContinuousLinearMap.id ℝ Space).det) * (Ki (fderiv ℝ χ fun i => (f i) (x i)) / 2 + (Vt fun i => (f i) (x i)) * ψ x ^ 2)) x
    have J0 := Finset.prod_pos (s := .univ) fun j _ => J j
    --> J0 : 0 < ∏ i, (s i • ContinuousLinearMap.id ℝ Space).det
    rw [integral_const_mul,mul_nonneg_iff_of_pos_left J0] at P
    --> P : 0 ≤ ∫ (a : Cfg), Ki (fderiv ℝ χ fun i => (f i) (a i)) / 2 + (Vt fun i => (f i) (a i)) * ψ a ^ 2
    have G : Ge _ 0 := ⟨(integrable_const_mul_iff J0.ne'.isUnit _).1 G.1,P⟩
    --> G : Ge (fun x => Ki (fderiv ℝ χ fun i => (f i) (x i)) / 2 + (Vt fun i => (f i) (x i)) * ψ x ^ 2) 0
    have := (((G.add (.of (h.ir i) (-1))).add (.of (h.ik i) (-t⁻¹^2/2))).add (.of h.i2 (-18*t⁻¹))).fin (.of_forall fun x => by
      --> x : Cfg
      --> ⊢ Ki (fderiv ℝ χ fun i => (f i) (x i)) / 2 + (Vt fun i => (f i) (x i)) * ψ x ^ 2 + -1 * rest i ψ x + -t⁻¹ ^ 2 / 2 * sqn (Di (fderiv ℝ ψ x) i) + -18 * t⁻¹ * ψ x ^ 2 ≤ 0
      have k (j) : sqn (Di (fderiv ℝ χ fun i => f i (x i)) j)=(s j)⁻¹^2*sqn (Di (fderiv ℝ ψ x) j) := by
        simp [sqn,← d x,Finset.mul_sum,mul_pow,(s0 j).ne']
      have v : Vt (fun i => f i (x i))*ψ x^2≤(Vr i x+18*t⁻¹)*ψ x^2 := by
        by_cases z : ψ x=0
        --> z : ψ x = 0
        · simp [z]
        --> z : ¬ψ x = 0
        gcongr
        --> ⊢ (Vt fun i => (f i) (x i)) ≤ Vr i x + 18 * t⁻¹
        have : Vr i x=Vr i fun i => f i (x i) := by simp only [Vr_eq,f1 _ (i.succAbove_ne _)]
        rw [this,Vr]
        --> ⊢ (Vt fun i => (f i) (x i)) ≤ (Vt fun i => (f i) (x i)) + vv ((f i) (x i)) - ∑ j, ‖(f i) (x i) - (f j) (x j)‖⁻¹ + 18 * t⁻¹
        have := Finset.sum_le_card_nsmul .univ (fun j => ‖f i (x i)-f j (x j)‖⁻¹) t⁻¹ fun j _ => by
          --> j : Fin 18;  x✝ : j ∈ Finset.univ  ⊢ ‖(f i) (x i) - (f j) (x j)‖⁻¹ ≤ t⁻¹
          by_cases n : j=i
          --> n : j = i
          · simp [n,t0.le]
          --> n : ¬j = i
          exact inv_anti₀ t0 (by linarith [far x (subset_tsupport _ z) j n,norm_sub_norm_le (f i (x i)) (f j (x j))])
        --> this : ∑ j, ‖(f i) (x i) - (f j) (x j)‖⁻¹ ≤ Finset.univ.card • t⁻¹
        simp at this; /-> this : ∑ j, ‖(f i) (x i) - (f j) (x j)‖⁻¹ ≤ 18 * t⁻¹ -/ linarith [vv_nn (f i (x i))]
      simp only [Ki,Fin.sum_univ_succAbove _ i,k,rest,s,i.succAbove_ne,if_true,if_false,inv_one,one_pow,one_mul]; /-> ⊢ (t⁻¹ ^ 2 * sqn (Di (fderiv ℝ ψ x) i) + ∑ x_1, sqn (Di (fderiv ℝ ψ x) (i.succAbove x_1))) / 2 + (Vt fun i => (f i) (x i)) * ψ x ^ 2 + -1 * ((∑ x_1, sqn (Di (fderiv ℝ ψ x) (i.succAbove x_1))) / 2 + Vr i x * ψ x ^ 2) + … + -18 * t⁻¹ * ψ x ^ 2 ≤ 0 -/ linarith)
    --> this : ((0 + -1 * ∫ (x : Cfg), rest i ψ x) + -t⁻¹ ^ 2 / 2 * ∫ (x : Cfg), sqn (Di (fderiv ℝ ψ x) i)) + -18 * t⁻¹ * ∫ (x : Cfg), ψ x ^ 2 ≤ 0
    linarith
  have l := tendsto_inv_atTop_zero (𝕜 := ℝ)
  --> l : Tendsto (fun r => r⁻¹) atTop (𝓝 0)
  simpa using ge_of_tendsto (((((l.pow 2).div_const 2).mul_const _).const_add _).add ((l.const_mul 18).mul_const _)) ((eventually_gt_atTop 0).mono H)
theorem removal {ψ} (h : Test ψ) (p : Pauli 9 ψ) {w : Space → ℝ} (d : ContDiff ℝ 1 w) (w0 : ∀ y, 0<w y) (i) : Ge (fun x => w (x i)*rest i ψ x) 0 := by
  have T : Test fun x => √(w (x i))*ψ x := ⟨((d.sqrt fun y => (w0 y).ne').comp (contDiff_apply ℝ _ i)).mul h.d,h.s.mul_left⟩
  have G : Ge _ 0 := ⟨T.ir i,pos3 T fun a b ha hb n e x => by simp [p a b n e,Equiv.swap_apply_of_ne_of_ne ha.symm hb.symm]⟩
  --> G : Ge (rest i fun x => √(w (x i)) * ψ x) 0
  convert G using 2 with x
  --> x : Cfg  ⊢ w (x i) * rest i ψ x = rest i (fun x => √(w (x i)) * ψ x) x
  have e := (((c1D (d.sqrt fun y => (w0 y).ne') (x i)).comp x (hasFDerivAt_apply i x)).fun_mul (h.D x)).fderiv
  --> e : fderiv ℝ (fun i_1 => ((fun y => √(w y)) ∘ fun f => f i) i_1 * ψ i_1) x = ((fun y => √(w y)) ∘ fun f => f i) x • fderiv ℝ ψ x + ψ x • fderiv ℝ (fun y => √(w y)) (x i) ∘SL ContinuousLinearMap.proj i
  simp only [comp_apply] at e
  --> e : fderiv ℝ (fun i_1 => √(w (i_1 i)) * ψ i_1) x = √(w (x i)) • fderiv ℝ ψ x + …
  simp [rest,e,sqn,Di_a,mul_pow,sq_sqrt (w0 _).le,← Finset.mul_sum]; /-> ⊢ w (x i) * ((∑ a, ∑ k, (fderiv ℝ ψ x) (Pi.single (i.succAbove a) (ee k)) ^ 2) / 2 + Vr i x * ψ x ^ 2) = (w (x i) * ∑ i_1, ∑ i_2, (fderiv ℝ ψ x) (Pi.single (i.succAbove i_1) (ee i_2)) ^ 2) / 2 + Vr i x * (w (x i) * ψ x ^ 2) -/ ring
end
end
section
open MeasureTheory Set Filter Topology Real Function
noncomputable section
open Asymptotics
def cd (z d : Space) : ℝ := inner ℝ z d/‖z‖^3
lemma cdb {z d : Space} {L t : ℝ} (h : ‖d‖≤L*‖z‖) : |cd z d|≤L*‖z‖⁻¹ ∧ (|t| *L≤1/2 → |‖z+t • d‖⁻¹-‖z‖⁻¹+t*cd z d|≤3*L^2*(t^2*‖z‖⁻¹)) := by
  by_cases z0 : z=0
  --> z0 : z = 0
  · simp [z0] at h; /-> h : d = 0 -/ simp [z0,h,cd]
  --> z0 : ¬z = 0
  have a := norm_pos_iff.2 z0
  --> a : 0 < ‖z‖
  constructor
  --> ⊢ |cd z d| ≤ L * ‖z‖⁻¹
  · rw [cd,abs_div,abs_pow,abs_norm]; grw [abs_real_inner_le_norm,h]; apply le_of_eq; /-> ⊢ ‖z‖ * (L * ‖z‖) / ‖z‖ ^ 3 = L * ‖z‖⁻¹ -/ field_simp
  --> ⊢ |t| * L ≤ 1 / 2 → |‖z + t • d‖⁻¹ - ‖z‖⁻¹ + t * cd z d| ≤ 3 * L ^ 2 * (t ^ 2 * ‖z‖⁻¹)
  intro k
  --> k : |t| * L ≤ 1 / 2
  obtain ⟨r,hr⟩ : ∃ r, ‖z+t • d‖=r*‖z‖ := ⟨_,(div_mul_cancel₀ _ a.ne').symm⟩
  obtain ⟨s,hs⟩ : ∃ r, ‖t • d‖=r*‖z‖ := ⟨_,(div_mul_cancel₀ _ a.ne').symm⟩
  have s1 : s≤|t| *L := le_of_mul_le_mul_right (by rw [← hs,norm_smul,mul_assoc]; exact mul_le_mul_of_nonneg_left h (abs_nonneg _)) a
  have r1 := abs_norm_sub_norm_le (z+t • d) z
  --> r1 : |‖z + t • d‖ - ‖z‖| ≤ ‖z + t • d - z‖
  rw [add_sub_cancel_left,hr,hs,← sub_one_mul,abs_mul,abs_norm] at r1
  --> r1 : |r - 1| * ‖z‖ ≤ s * ‖z‖
  have r1 := le_of_mul_le_mul_right r1 a
  --> r1 : |r - 1| ≤ s
  have r2 : 1/2≤ r := by linarith [(abs_le.1 r1).1]
  have e := norm_add_sq_real z (t • d)
  --> e : ‖z + t • d‖ ^ 2 = ‖z‖ ^ 2 + 2 * inner ℝ z (t • d) + ‖t • d‖ ^ 2
  rw [hr,hs,inner_smul_right] at e
  --> e : (r * ‖z‖) ^ 2 = ‖z‖ ^ 2 + 2 * (t * inner ℝ z d) + (s * ‖z‖) ^ 2
  have s2 := pow_le_pow_left₀ ((abs_nonneg _).trans r1) s1 2
  --> s2 : s ^ 2 ≤ (|t| * L) ^ 2
  have r3 := pow_le_pow_left₀ (abs_nonneg _) r1 2
  --> r3 : |r - 1| ^ 2 ≤ s ^ 2
  simp only [mul_pow,sq_abs] at s2 r3
  --> s2 : s ^ 2 ≤ t ^ 2 * L ^ 2;  r3 : (r - 1) ^ 2 ≤ s ^ 2
  have : ‖z+t • d‖⁻¹-‖z‖⁻¹+t*cd z d=((r-1)^2*(1/2+r⁻¹)-s^2/2)*‖z‖⁻¹ := by
    rw [hr,cd]; field_simp; /-> ⊢ (‖z‖ ^ 2 * (1 - r) + r * t * inner ℝ z d) * 2 = ‖z‖ ^ 2 * ((r - 1) ^ 2 * (r + 2) - r * s ^ 2) -/ linear_combination (-r)*e
  rw [this,abs_mul,abs_inv,abs_norm,← mul_assoc]; gcongr
  --> ⊢ |(r - 1) ^ 2 * (1 / 2 + r⁻¹) - s ^ 2 / 2| ≤ 3 * L ^ 2 * t ^ 2
  have : r⁻¹≤2 := by rw [inv_le_comm₀] <;> linarith
  have : 0< r⁻¹ := by positivity
  rw [abs_le]; /-> ⊢ -(3 * L ^ 2 * t ^ 2) ≤ … ∧ (r - 1) ^ 2 * (1 / 2 + r⁻¹) - s ^ 2 / 2 ≤ 3 * L ^ 2 * t ^ 2 -/ constructor <;> nlinarith [sq_nonneg (r-1)]
section
variable {α : Type} {l : Filter α} {t n m f f0 f1 g g0 g1 : α → ℝ}
abbrev Bd (l : Filter α) (f : α → ℝ) := f =O[l] fun _ => (1:ℝ)
lemma bmul (a : Bd l f) (b : g =O[l] n) : (fun x => f x*g x) =O[l] n := by simpa using IsBigO.mul a b
lemma bsum {k} {f : Fin k → α → ℝ} (h : ∀ i, f i =O[l] n) : (fun x => ∑ i, f i x) =O[l] n := by
  first | exact IsBigO.fun_sum fun i _ => h i | exact IsBigO.sum fun i _ => h i
structure Ex (l : Filter α) (t n f f0 f1 : α → ℝ) : Prop where
  a : f0 =O[l] n
  b : f1 =O[l] n
  c : (fun x => f x-f0 x-t x*f1 x) =O[l] fun x => t x^2*n x
lemma Ex.lin (a : f0 =O[l] n) (b : f1 =O[l] n) : Ex l t n (fun x => f0 x+t x*f1 x) f0 f1 := ⟨a,b,by simp [isBigO_zero]⟩
lemma Ex.const (a : f =O[l] n) : Ex l t n f f fun _ => 0 := ⟨a,isBigO_zero _ _,by simp [isBigO_zero]⟩
lemma Ex.mono (h : Ex l t n f f0 f1) (k : n =O[l] m) : Ex l t m f f0 f1 := ⟨h.a.trans k,h.b.trans k,h.c.trans ((isBigO_refl _ _).mul k)⟩
lemma Ex.add (h : Ex l t n f f0 f1) (k : Ex l t n g g0 g1) : Ex l t n (fun x => f x+g x) (fun x => f0 x+g0 x) fun x => f1 x+g1 x := ⟨h.a.add k.a,h.b.add k.b,(h.c.add k.c).congr_left fun x => by ring⟩
lemma Ex.cm (h : Ex l t n f f0 f1) (c : ℝ) : Ex l t n (fun x => c*f x) (fun x => c*f0 x) fun x => c*f1 x := ⟨h.a.const_mul_left c,h.b.const_mul_left c,(h.c.const_mul_left c).congr_left fun x => by ring⟩
lemma Ex.sum {k} {f f0 f1 : Fin k → α → ℝ} (h : ∀ i, Ex l t n (f i) (f0 i) (f1 i)) : Ex l t n (fun x => ∑ i, f i x) (fun x => ∑ i, f0 i x) fun x => ∑ i, f1 i x := ⟨bsum fun i => (h i).a,bsum fun i => (h i).b,(bsum fun i => (h i).c).congr_left fun x => by simp [Finset.mul_sum]⟩
lemma Ex.eq (h : Ex l t n f f0 f1) (e : ∀ x, f x=g x ∧ f0 x=g0 x ∧ f1 x=g1 x) : Ex l t n g g0 g1 := by
  simp only [forall_and,← funext_iff] at e; obtain ⟨rfl,rfl,rfl⟩ := e; /-> ⊢ Ex l t n f f0 f1 -/ exact h
lemma Ex.mul (T : Bd l t) (h : Ex l t n f f0 f1) (k : Ex l t m g g0 g1) : Ex l t (fun x => n x*m x) (fun x => f x*g x) (fun x => f0 x*g0 x) fun x => f0 x*g1 x+f1 x*g0 x := by
  refine ⟨h.a.mul k.a,(h.a.mul k.b).add (h.b.mul k.a),?_⟩
  --> ⊢ (fun x => f x * g x - f0 x * g0 x - t x * (f0 x * g1 x + f1 x * g0 x)) =O[l] fun x => t x ^ 2 * (n x * m x)
  have G := (k.a.add (bmul T k.b)).add (k.c.trans (bmul (by simpa using IsBigO.pow T 2) (isBigO_refl _ _)))
  --> G : (fun x => g0 x + t x * g1 x + (g x - g0 x - t x * g1 x)) =O[l] m
  exact ((((isBigO_refl (fun x => t x^2) l).mul (h.b.mul k.b)).add ((h.c.mul G).congr_right fun x => by ring)).add (((h.a.add (bmul T h.b)).mul k.c).congr_right fun x => by ring)).congr_left fun x => by ring
lemma Ex.m1 (T : Bd l t) (h : Ex l t (fun _ => 1) f f0 f1) (k : Ex l t m g g0 g1) : Ex l t m (fun x => f x*g x) (fun x => f0 x*g0 x) fun x => f0 x*g1 x+f1 x*g0 x := by simpa only [one_mul] using h.mul T k
lemma bc (c : ℝ) : Bd l fun _ => c := isBigO_const_one ℝ c l
lemma Ex.prod (T : Bd l t) {f f1 : Fin 18 → α → ℝ} (h : ∀ i, Ex l t (fun _ => 1) (f i) (fun _ => 1) (f1 i)) (s : Finset _) : Ex l t (fun _ => 1) (fun x => ∏ i ∈ s, f i x) (fun _ => 1) fun x => ∑ i ∈ s, f1 i x := by
  induction s using Finset.induction with
  --> ⊢ Ex l t (fun x => 1) (fun x => ∏ i ∈ ∅, f i x) (fun x => 1) fun x => ∑ i ∈ ∅, f1 i x
  | empty => exact .const (bc 1)
  --> i : Fin 18;  n : i ∉ s
  --> ih : Ex l t (fun x => 1) (fun x => ∏ i ∈ s, f i x) (fun x => 1) fun x => ∑ i ∈ s, f1 i x
  --> ⊢ Ex l t (fun x => 1) (fun x => ∏ i ∈ insert i s, f i x) (fun x => 1) fun x => ∑ i ∈ insert i s, f1 i x
  | insert i s n ih => exact ((h i).m1 T ih).eq fun x => by simp [n,add_comm]
lemma Ex.coul (T : Tendsto t l (𝓝 0)) {z d : α → Space} {L} (h : ∀ x, ‖d x‖≤L*‖z x‖) : Ex l t (fun x => ‖z x‖⁻¹) (fun x => ‖z x+t x • d x‖⁻¹) (fun x => ‖z x‖⁻¹) fun x => -cd (z x) (d x) :=
  ⟨isBigO_refl _ _,.of_bound L (.of_forall fun x => by simpa using (cdb (t := 0) (h x)).1),.of_bound (3*L^2) (((T.abs.mul_const L).eventually (ge_mem_nhds (show _<(1/2:ℝ) by simp))).mono fun x k => by simpa using (cdb (h x)).2 k)⟩
lemma Ex.det (T : Bd l t) {A : α → Space →L[ℝ] Space} (h : ∀ i j, Bd l fun x => A x (ee j) i) : Ex l t (fun _ => 1) (fun x => (ContinuousLinearMap.id ℝ Space+t x • A x).det) (fun _ => 1) fun x => ∑ k, A x (ee k) k := by
  have e (i j) := Ex.lin (t := t) (bc (ee j i)) (h i j)
  --> e : ∀ (i j : Fin 3), Ex l t (fun x => 1) (fun x => (ee j).ofLp i + t x * ((A x) (ee j)).ofLp i) (fun x => (ee j).ofLp i) fun x => ((A x) (ee j)).ofLp i
  have p (a b c) := (e 0 a).m1 T ((e 1 b).m1 T (e 2 c))
  --> p : ∀ (a b c : Fin 3), Ex l t (fun x => 1) (fun x => ((ee a).ofLp 0 + t x * ((A x) (ee a)).ofLp 0) * (((ee b).ofLp 1 + t x * ((A x) (ee b)).ofLp 1) * ((ee c).ofLp 2 + t x * ((A x) (ee c)).ofLp 2))) (fun x => (ee a).ofLp 0 * ((ee b).ofLp 1 * (ee c).ofLp 2)) fun x => (ee a).ofLp 0 * ((ee b).ofLp 1 * ((A x) (ee c)).ofLp 2 + ((A x) (ee b)).ofLp 1 * (ee c).ofLp 2) + ((A x) (ee a)).ofLp 0 * ((ee b).ofLp 1 * (ee c).ofLp 2)
  refine ((((p 0 1 2).add (p 1 2 0)).add (p 2 0 1)).add ((((p 0 2 1).add (p 1 0 2)).add (p 2 1 0)).cm (-1))).eq fun x => ⟨?_,by simp [ee],by simp [ee,Fin.sum_univ_three]; /-> x : α  ⊢ ((A x) (EuclideanSpace.single 2 1)).ofLp 2 + ((A x) (EuclideanSpace.single 1 1)).ofLp 1 + ((A x) (EuclideanSpace.single 0 1)).ofLp 0 = ((A x) (EuclideanSpace.single 0 1)).ofLp 0 + ((A x) (EuclideanSpace.single 1 1)).ofLp 1 + ((A x) (EuclideanSpace.single 2 1)).ofLp 2 -/ ring⟩
  --> x : α  ⊢ (long)
  rw [ContinuousLinearMap.det,← LinearMap.det_toMatrix (EuclideanSpace.basisFun (Fin 3) ℝ).toBasis,Matrix.det_fin_three]
  simp [LinearMap.toMatrix_apply,ee]; ring
lemma Ex.inv (T : Tendsto t l (𝓝 0)) {A : Fin 3 → Fin 3 → α → ℝ} {p q b : Fin 3 → α → ℝ} (hA : ∀ k j, Bd l (A k j)) (hp : ∀ k, p k =O[l] n) (hb : ∀ k, b k =O[l] n) (e : ∀ k x, q k x+t x*∑ j, A k j x*q j x=p k x+t x*b k x) (k) : Ex l t n (q k) (p k) fun x => b k x-∑ j, A k j x*p j x := by
  have M {q : Fin 3 → α → ℝ} {n : α → ℝ} (h : ∀ k, q k =O[l] n) (k) := bsum fun j => bmul (hA k j) (h j)
  --> M : ∀ {q : Fin 3 → α → ℝ} {n : α → ℝ}, (∀ (k : Fin 3), q k =O[l] n) → ∀ (k : Fin 3), (fun x => ∑ i, A k i x * q i x) =O[l] n
  have o : (fun x k => t x*∑ j, A k j x*q j x) =o[l] fun x k => q k x := isLittleO_pi.2 fun k => .of_norm_right (by
    --> ⊢ (fun x => t x * ∑ j, A k j x * q j x) =o[l] fun x => ‖fun k => q k x‖
    simpa using ((isLittleO_one_iff ℝ).2 T).mul_isBigO (M (isBigO_pi.1 (isBigO_refl (fun x k => q k x) l).norm_right) k))
  have hq : ∀ k, q k =O[l] n := isBigO_pi.1 (o.right_isBigO_add.trans (isBigO_pi.2 fun k => ((hp k).add (bmul (T.isBigO_one ℝ) (hb k))).congr_left fun x => by simp only [Pi.add_apply]; /-> x : α  ⊢ p k x + t x * b k x = t x * ∑ j, A k j x * q j x + q k x -/ linarith [e k x]))
  have d (k) : (fun x => p k x-q k x) =O[l] fun x => t x*n x := ((isBigO_refl t l).mul ((M hq k).sub (hb k))).congr_left fun x => by linarith [e k x]
  exact ⟨hp k,(hb k).sub (M hp k),((isBigO_refl t l).mul (M d k)).congr (fun x => by simp only [mul_sub,Finset.sum_sub_distrib]; linarith [e k x]) fun x => by ring⟩
lemma bcs {F : Type} [NormedAddCommGroup F] {g : Space → F} (c : Continuous g) (s : HasCompactSupport g) (f : F → ℝ) (cf : Continuous f) (y : α → Space) : Bd l fun x => f (g (y x)) := by
  obtain ⟨C,h⟩ := (s.isCompact_range c).exists_bound_of_continuousOn cf.continuousOn
  --> C : ℝ;  h : ∀ x ∈ range g, ‖f x‖ ≤ C
  exact .of_bound C (.of_forall fun x => by simpa using h _ ⟨y x,rfl⟩)
end
def mf (h : Space → ℝ) (x : Cfg) := -2⁻¹*∑ i, h (x i)
structure Pt (X : Space → Space) (h : Space → ℝ) where
  t : ℝ
  x : Cfg
  u : ℝ
  P : Cfg →L[ℝ] ℝ
  Q : Cfg →L[ℝ] ℝ
  e : ∀ i v, Di Q i (v+t • fderiv ℝ X (x i) v)=Di P i v+t*(mf h x*Di P i v+ -2⁻¹*fderiv ℝ h (x i) v*u)
def QQ (X : Space → Space) (h : Space → ℝ) (x : Cfg) (u : ℝ) (P : Cfg →L[ℝ] ℝ) : ℝ :=
  (∑ i, (h (x i)-∑ k, fderiv ℝ X (x i) (ee k) k))*(Ki P/2+Vt x*u^2)+(∑ i, ∑ k, Di P i (ee k)*(fderiv ℝ h (x i) (ee k)*u/2+Di P i (fderiv ℝ X (x i) (ee k))))+((∑ i, ∑ j, cd (x i-x j) (X (x i)-X (x j)))/2-∑ i, ∑ a, Zn a*cd (x i-Rn a) (X (x i)))*u^2
lemma lesum {k} {f : Fin k → ℝ} (h : ∀ i, 0≤ f i) (i) : f i≤∑ i, f i := Finset.single_le_sum (fun i _ => h i) (Finset.mem_univ i)
section
variable {X : Space → Space} {h : Space → ℝ} (dX : ContDiff ℝ 1 X) (sX : HasCompactSupport X) (zX : ∀ a, X (Rn a)=0) (th : Test h)
include dX sX zX th
lemma var0 : ∃ K, 0<K ∧ ∀ᶠ t in 𝓝 (0:ℝ), ∀ a : Pt X h, a.t=t →
    (∏ i, (ContinuousLinearMap.id ℝ Space+a.t • fderiv ℝ X (a.x i)).det)*(Ki a.Q/2+Vt (fun i => a.x i+a.t • X (a.x i))*((1+a.t*mf h a.x)*a.u)^2)≤Ki a.P/2+Vt a.x*a.u^2-a.t*QQ X h a.x a.u a.P+K*a.t^2*nn a.x a.u a.P := by
  let l := comap (Pt.t (X := X) (h := h)) (𝓝 0)
  have T : Tendsto Pt.t l (𝓝 0) := tendsto_comap
  have B : Bd l Pt.t := T.isBigO_one ℝ
  obtain ⟨L,hL⟩ := dX.lipschitzWith_of_hasCompactSupport sX (by simp)
  --> L : NNReal;  hL : LipschitzWith L X
  let N (a : Pt X h) := nn a.x a.u a.P
  let V (a : Pt X h) := 1+Wp a.x+∑ i, vv (a.x i)
  have v0 (x : Cfg) := Finset.sum_nonneg (s := .univ) fun i _ => vv_nn (x i)
  --> v0 : ∀ (x : Cfg), 0 ≤ ∑ i, vv (x i)
  have V1 (a) : 1≤V a := by simp only [V]; /-> ⊢ 1 ≤ 1 + Wp a.x + ∑ i, vv (a.x i) -/ linarith [v0 a.x,Wp_nn a.x]
  have Ne (a) : N a=Ki a.P+V a*a.u^2 := rfl
  have N1 (a) : Ki a.P+a.u^2≤N a := by nlinarith [Ne a,V1 a,sq_nonneg a.u]
  have N0 (a) : 0≤N a := by linarith [N1 a,Ki_nn a.P,sq_nonneg a.u]
  have O {f g : Pt X h → ℝ} (k : ∀ a, |f a|≤ g a) : f =O[l] g := isBigO_of_le _ fun a => (k a).trans (le_abs_self _)
  have ou : Pt.u =O[l] fun a => √(N a) := O fun a => abs_le_sqrt (by linarith [N1 a,Ki_nn a.P])
  have op (i k) : (fun a : Pt X h => Di a.P i (ee k)) =O[l] fun a => √(N a) := O fun a => abs_le_sqrt (by
    --> i : Fin 18;  k : Fin 3;  a : Pt X h  ⊢ (Di a.P i) (ee k) ^ 2 ≤ N a
    have : Di a.P i (ee k)^2≤Ki a.P := (lesum (fun k => sq_nonneg (Di a.P i (ee k))) k).trans (lesum (fun i => sqn_nn (Di a.P i)) i)
    linarith [N1 a,sq_nonneg a.u])
  have bm : Bd l fun a => mf h a.x := bmul (bc _) (bsum fun i => bcs th.c th.s id continuous_id _)
  have bA (i k j) : Bd l fun a => fderiv ℝ X (a.x i) (ee k) j := bcs (dX.continuous_fderiv (by simp)) (sX.fderiv ℝ) (fun A => A (ee k) j) (by fun_prop) _
  have bh (i k) : Bd l fun a => -2⁻¹*fderiv ℝ h (a.x i) (ee k) := bcs th.c' (th.s.fderiv ℝ) (fun A => -2⁻¹*A (ee k)) (by fun_prop) _
  have ps (p : Space →L[ℝ] ℝ) (v : Space) : ∑ j, v j*p (ee j)=p v := by rw [p3 p v,Fin.sum_univ_three]
  have eq (i) := Ex.inv T (q := fun k a => Di a.Q i (ee k)) (bA i) (op i) (fun k => (bmul bm (op i k)).add (bmul (bh i k) ou)) fun k a => by rw [ps,← a.e]; /-> i : Fin 18;  k : Fin 3;  a : Pt X h  ⊢ (Di a.Q i) (ee k) + a.t * (Di a.Q i) ((fderiv ℝ X (a.x i)) (ee k)) = (Di a.Q i) (ee k + a.t • (fderiv ℝ X (a.x i)) (ee k)) -/ simp
  --> eq : ∀ (i : Fin 18) (k : Fin 3), Ex l Pt.t (fun a => √(N a)) (fun a => (Di a.Q i) (ee k)) (fun a => (Di a.P i) (ee k)) fun x => mf h x.x * (Di x.P i) (ee k) + -2⁻¹ * (fderiv ℝ h (x.x i)) (ee k) * x.u - ∑ j, ((fderiv ℝ X (x.x i)) (ee k)).ofLp j * (Di x.P i) (ee j)
  have eK := Ex.sum fun i => Ex.sum fun k => (eq i k).mul B (eq i k)
  simp only [mul_self_sqrt (N0 _),ps] at eK
  have eW := Ex.sum fun i => Ex.sum fun j => (Ex.coul T fun a => hL.norm_sub_le (a.x i) (a.x j)).mono (m := V) (O fun a => by
    --> i j : Fin 18;  a : Pt X h  ⊢ |‖a.x i - a.x j‖⁻¹| ≤ V a
    have : ‖a.x i-a.x j‖⁻¹≤Wp a.x := (lesum (f := fun j => ‖a.x i-a.x j‖⁻¹) (fun _ => by positivity) j).trans (lesum (f := fun i => ∑ j, ‖a.x i-a.x j‖⁻¹) (fun _ => by positivity) i)
    simp only [abs_inv,abs_norm,V]; /-> ⊢ ‖a.x i - a.x j‖⁻¹ ≤ 1 + Wp a.x + ∑ i, vv (a.x i) -/ linarith [v0 a.x])
  --> eW : Ex l Pt.t V (fun x => ∑ i, ∑ i_1, ‖x.x i - x.x i_1 + x.t • (X (x.x i) - X (x.x i_1))‖⁻¹) (fun x => ∑ i, ∑ i_1, ‖x.x i - x.x i_1‖⁻¹) fun x => ∑ i, ∑ i_1, -cd (x.x i - x.x i_1) (X (x.x i) - X (x.x i_1))
  have ev := Ex.sum fun i => Ex.sum fun j => ((Ex.coul T fun a => hL.norm_sub_le (a.x i) (Rn j)).mono (m := V) (O fun a => by
    --> i : Fin 18;  j : Fin 3;  a : Pt X h  ⊢ |‖a.x i - Rn j‖⁻¹| ≤ V a
    have := (le_mul_of_one_le_left (by positivity) (Zn1 j)).trans ((lesum (f := fun j => Zn j*‖a.x i-Rn j‖⁻¹) (fun j => by have := Zn1 j; positivity) j).trans (lesum (fun i => vv_nn (a.x i)) i))
    --> this : ‖a.x i - Rn j‖⁻¹ ≤ ∑ i, vv (a.x i)
    simp only [abs_inv,abs_norm,V]; linarith [Wp_nn a.x])).cm (Zn j)
  --> ev : Ex l Pt.t V (fun x => ∑ i, ∑ i_1, Zn i_1 * ‖x.x i - Rn i_1 + x.t • (X (x.x i) - X (Rn i_1))‖⁻¹) (fun x => ∑ i, ∑ i_1, Zn i_1 * ‖x.x i - Rn i_1‖⁻¹) fun x => ∑ i, ∑ i_1, Zn i_1 * -cd (x.x i - Rn i_1) (X (x.x i) - X (Rn i_1))
  have eV := ((eW.cm 2⁻¹).add (ev.cm (-1))).add (.const (IsBigO.trans (bc c0) (O (by simpa using V1))))
  have eu := (Ex.lin (t := Pt.t) (bc 1) bm).m1 B (.const (isBigO_refl Pt.u l))
  --> eu : Ex l Pt.t Pt.u (fun x => (1 + x.t * mf h x.x) * x.u) (fun x => 1 * x.u) fun x => 1 * 0 + mf h x.x * x.u
  have eP := (eV.mul B (eu.mul B eu)).mono (m := N) (O fun a => by rw [← sq,abs_of_nonneg (by have := V1 a; positivity),Ne]; /-> a : Pt X h  ⊢ V a * a.u ^ 2 ≤ Ki a.P + V a * a.u ^ 2 -/ linarith [Ki_nn a.P])
  have E := (Ex.prod B (fun i => Ex.det B (A := fun a => fderiv ℝ X (a.x i)) fun j k => bA i k j) .univ).m1 B ((eK.cm 2⁻¹).add eP)
  obtain ⟨K,K0,H⟩ := E.c.exists_pos
  --> K : ℝ;  K0 : K > 0
  refine ⟨K,K0,(eventually_comap.1 H.bound).mono fun t k a e => ?_⟩
  --> t : ℝ;  a : Pt X h;  e : a.t = t
  have k := (le_abs_self _).trans (k a e)
  rw [norm_of_nonneg (mul_nonneg (sq_nonneg _) (N0 a))] at k
  have r1 (x y c d : Space) : x-y+a.t • (c-d)=x+a.t • c-(y+a.t • d) := by module
  have r2 (p m d u A : ℝ) : p*(m*p+ -2⁻¹*d*u-A)+(m*p+ -2⁻¹*d*u-A)*p=2*m*p^2-2*(p*(d*u/2+A)) := by ring
  simp only [r1,r2] at k
  simp only [zX,smul_zero,add_zero,sub_zero,← sq,mul_neg,Finset.sum_neg_distrib,Finset.sum_sub_distrib,← Finset.mul_sum,N,mf] at k
  simp only [QQ,Ki,sqn,Vt,Wp,vv,mf,Finset.sum_sub_distrib]
  linear_combination k
theorem var1 : ∃ K, 0<K ∧ ∀ᶠ t in 𝓝 (0:ℝ), ∀ ψ, Test ψ → Pauli 9 ψ → ∃ F, Ge F 0 ∧ ∀ x, F x≤ en ψ x-t*QQ X h x (ψ x) (fderiv ℝ ψ x)+K*t^2*nn x (ψ x) (fderiv ℝ ψ x) := by
  obtain ⟨K,K0,H⟩ := var0 dX sX zX th
  --> K : ℝ;  K0 : 0 < K
  --> H : ∀ᶠ (t : ℝ) in 𝓝 0, ∀ (a : Pt X h), a.t = t → (∏ i, (ContinuousLinearMap.id ℝ Space + a.t • fderiv ℝ X (a.x i)).det) * (Ki a.Q / 2 + (Vt fun i => a.x i + a.t • X (a.x i)) * ((1 + a.t * mf h a.x) * a.u) ^ 2) ≤ Ki a.P / 2 + Vt a.x * a.u ^ 2 - a.t * QQ X h a.x a.u a.P + K * a.t ^ 2 * nn a.x a.u a.P
  obtain ⟨L,hL⟩ := dX.lipschitzWith_of_hasCompactSupport sX (by simp)
  --> L : NNReal;  hL : LipschitzWith L X
  have J : ∀ᶠ t in 𝓝 (0:ℝ), ∀ A ∈ range (fderiv ℝ X), 0<(ContinuousLinearMap.id ℝ Space+t • A).det :=
    ((sX.fderiv ℝ).isCompact_range (dX.continuous_fderiv (by simp))).eventually_forall_of_forall_eventually fun A _ => continuousAt_const.eventually_lt (ContinuousLinearMap.continuous_det.comp' (by fun_prop)).continuousAt (by simp [ContinuousLinearMap.det])
  have S : ∀ᶠ t in 𝓝 (0:ℝ), ‖t‖₊*L<1 := ContinuousAt.eventually_lt (by fun_prop) continuousAt_const (by simp)
  refine ⟨K,K0,?_⟩
  --> ⊢ ∀ᶠ (t : ℝ) in 𝓝 0, ∀ (ψ : (Fin 18 → Space) → ℝ), Test ψ → Pauli 9 ψ → ∃ F, Ge F 0 ∧ ∀ (x : Cfg), F x ≤ en ψ x - t * QQ X h x (ψ x) (fderiv ℝ ψ x) + K * t ^ 2 * nn x (ψ x) (fderiv ℝ ψ x)
  filter_upwards [H,J,S] with t H J S ψ T p
  --> t : ℝ
  --> H : ∀ (a : Pt X h), a.t = t → (∏ i, (ContinuousLinearMap.id ℝ Space + a.t • fderiv ℝ X (a.x i)).det) * (Ki a.Q / 2 + (Vt fun i => a.x i + a.t • X (a.x i)) * ((1 + a.t * mf h a.x) * a.u) ^ 2) ≤ Ki a.P / 2 + Vt a.x * a.u ^ 2 - a.t * QQ X h a.x a.u a.P + K * a.t ^ 2 * nn a.x a.u a.P
  --> J : ∀ A ∈ range (fderiv ℝ X), 0 < (ContinuousLinearMap.id ℝ Space + t • A).det;  S : ‖t‖₊ * L < 1
  --> ψ : (Fin 18 → Space) → ℝ;  T : Test ψ;  p : Pauli 9 ψ
  have A : ApproximatesLinearOn (fun y => y+t • X y) (ContinuousLinearEquiv.refl ℝ Space : Space →L[ℝ] Space) univ (‖t‖₊*L) := fun x _ y _ => by
    --> x : Space;  x✝¹ : x ∈ univ;  y : Space;  x✝ : y ∈ univ
    --> ⊢ ‖(fun y => y + t • X y) x - (fun y => y + t • X y) y - ↑(ContinuousLinearEquiv.refl ℝ Space) (x - y)‖ ≤ ↑(‖t‖₊ * L) * ‖x - y‖
    have : x+t • X x-(y+t • X y)-(x-y)=t • (X x-X y) := by module
    simp [this,norm_smul,mul_assoc]; gcongr; /-> ⊢ ‖X x - X y‖ ≤ ↑L * ‖x - y‖ -/ exact hL.norm_sub_le x y
  obtain ⟨f,hf⟩ : ∃ f : Space ≃ₜ Space, ⇑f=fun y => y+t • X y := ⟨A.toHomeomorph _ (.inr (by simpa using S)),rfl⟩
  have T2 : Test fun x => (1+t*mf h x)*ψ x := ⟨.mul (by have := th.d; unfold mf; fun_prop) T.d,T.s.mul_left⟩
  obtain ⟨χ,T3,e,d,G⟩ := trans1 (fun _ => f) (A := fun _ y => ContinuousLinearMap.id ℝ Space+t • fderiv ℝ X y) (fun _ y => by rw [hf]; exact (hasFDerivAt_id y).add ((c1D dX y).const_smul t)) (fun _ => by rw [hf]; fun_prop) (fun _ y => J _ ⟨y,rfl⟩) T2
  --> χ : Cfg → ℝ;  T3 : Test χ
  --> e : ∀ (x : Cfg), χ x = (1 + t * mf h fun i => f.symm (x i)) * ψ fun i => f.symm (x i)
  --> d : ∀ (x : Cfg) (i : Fin 18) (v : Space), (Di (fderiv ℝ χ fun i => f (x i)) i) ((ContinuousLinearMap.id ℝ Space + t • fderiv ℝ X (x i)) v) = (Di (fderiv ℝ (fun x => (1 + t * mf h x) * ψ x) x) i) v
  --> G : Ge (fun x => (∏ i, (ContinuousLinearMap.id ℝ Space + t • fderiv ℝ X (x i)).det) * (Ki (fderiv ℝ χ fun i => f (x i)) / 2 + (Vt fun i => f (x i)) * ((1 + t * mf h x) * ψ x) ^ 2)) (∫ (x : Cfg), en χ x)
  simp only [hf] at d G
  --> d : ∀ (x : Cfg) (i : Fin 18) (v : Space), (Di (fderiv ℝ χ fun i => x i + t • X (x i)) i) … = …
  --> G : Ge (fun x => … * (Ki (fderiv ℝ χ fun i => x i + t • X (x i)) / 2 + (Vt fun i => x i + t • X (x i)) * ((1 + t * mf h x) * ψ x) ^ 2)) (∫ (x : Cfg), en χ x)
  refine ⟨_,⟨G.1,(pos1 T3 fun i j a b x => ?_).trans G.2⟩,fun x => ?_⟩
  --> i j : Fin 18;  a : i ≠ j;  b : ↑i < 9 ↔ ↑j < 9;  x : Fin 18 → Space
  --> ⊢ χ (x ∘ ⇑(Equiv.swap i j)) = -χ x
  · simp only [e,mf,comp_apply,Equiv.sum_comp (Equiv.swap i j) fun i => h (f.symm (x i))]
    --> ⊢ ((1 + t * (-2⁻¹ * ∑ i, h (f.symm (x i)))) * ψ fun i_1 => f.symm (x ((Equiv.swap i j) i_1))) = -((1 + t * (-2⁻¹ * ∑ i, h (f.symm (x i)))) * ψ fun i => f.symm (x i))
    rw [← mul_neg,← p i j a b]; /-> ⊢ … = … * ψ ((fun i => f.symm (x i)) ∘ ⇑(Equiv.swap i j)) -/ rfl
  --> x : Cfg
  --> ⊢ (∏ i, (ContinuousLinearMap.id ℝ Space + t • fderiv ℝ X (x i)).det) * (Ki (fderiv ℝ χ fun i => x i + t • X (x i)) / 2 + (Vt fun i => x i + t • X (x i)) * ((1 + t * mf h x) * ψ x) ^ 2) ≤ …
  have := H ⟨t,x,ψ x,fderiv ℝ ψ x,fderiv ℝ χ fun i => x i+t • X (x i),fun i v => (d x i v).trans ?_⟩ rfl
  · dsimp only at this; /-> this : (∏ i, (ContinuousLinearMap.id ℝ Space + t • fderiv ℝ X (x i)).det) * (Ki (fderiv ℝ χ fun i => x i + t • X (x i)) / 2 + (Vt fun i => x i + t • X (x i)) * ((1 + t * mf h x) * ψ x) ^ 2) ≤ Ki (fderiv ℝ ψ x) / 2 + Vt x * ψ x ^ 2 - t * QQ X h x (ψ x) (fderiv ℝ ψ x) + K * t ^ 2 * nn x (ψ x) (fderiv ℝ ψ x) -/ exact this
  --> i : Fin 18;  v : Space
  --> ⊢ (Di (fderiv ℝ (fun x => (1 + t * mf h x) * ψ x) x) i) v = (Di (fderiv ℝ ψ x) i) v + t * (mf h x * (Di (fderiv ℝ ψ x) i) v + -2⁻¹ * (fderiv ℝ h (x i)) v * ψ x)
  have m : HasFDerivAt (mf h) _ x := (HasFDerivAt.fun_sum (u := .univ) fun i _ => (th.D (x i)).comp x (hasFDerivAt_apply (𝕜 := ℝ) i x)).const_mul (-2⁻¹)
  --> m : HasFDerivAt (mf h) (-2⁻¹ • ∑ i, fderiv ℝ h (x i) ∘SL ContinuousLinearMap.proj i) x
  rw [(((m.const_mul t).const_add 1).fun_mul (T.D x)).fderiv]
  --> ⊢ (Di ((1 + t * mf h x) • fderiv ℝ ψ x + ψ x • t • -2⁻¹ • ∑ i, fderiv ℝ h (x i) ∘SL ContinuousLinearMap.proj i) i) v = …
  simp [Di_a,Pi.single_apply,apply_ite]; /-> ⊢ (1 + t * mf h x) * (fderiv ℝ ψ x) (Pi.single i v) + -(ψ x * (t * (2⁻¹ * (fderiv ℝ h (x i)) v))) = (fderiv ℝ ψ x) (Pi.single i v) + t * (mf h x * (fderiv ℝ ψ x) (Pi.single i v) + -(2⁻¹ * (fderiv ℝ h (x i)) v * ψ x)) -/ ring
def AA (x : Cfg) : ℝ := ∑ i, 1/‖x i-Rn 0‖^2
theorem concl {B C b : ℝ} (hb : B< b) (C0 : 0≤C)
    (H : ∀ ψ, Mo.IsState ψ → ∃ G, Ge G (mean AA ψ-B) ∧ ∀ᵐ x, G x≤QQ X h x (ψ x) (fderiv ℝ ψ x)+C*en ψ x) : Claim 0 ∧ ¬Claim b := by
  obtain ⟨K,K0,V⟩ := var1 dX sX zX th
  --> K : ℝ;  K0 : 0 < K
  --> V : ∀ᶠ (t : ℝ) in 𝓝 0, ∀ (ψ : (Fin 18 → Space) → ℝ), Test ψ → Pauli 9 ψ → ∃ F, Ge F 0 ∧ ∀ (x : Cfg), F x ≤ en ψ x - t * QQ X h x (ψ x) (fderiv ℝ ψ x) + K * t ^ 2 * nn x (ψ x) (fderiv ℝ ψ x)
  have key (a) (ha : a ∈ {a | ∃ ε>0, ∀ ψ, Mo.IsState ψ → Mo.energy ψ≤Mo.groundEnergy+ε → a≤ mean AA ψ}) : a≤B := by
    obtain ⟨e,e0,ha⟩ := ha
    --> e : ℝ;  e0 : e > 0
    --> ha : ∀ (ψ : (Fin 18 → Space) → ℝ), Mo.IsState ψ → Mo.energy ψ ≤ Mo.groundEnergy + e → a ≤ mean AA ψ
    have Z {a : ℝ} {f : ℝ → ℝ} (c : Continuous f) (k : ∀ᶠ t in 𝓝 0, 0< t → a≤ f t) : a≤ f 0 := ge_of_tendsto (c.continuousWithinAt (s := Ioi 0)) (eventually_nhdsWithin_iff.2 k)
    refine (Z (f := fun t => B+K*t*(40000-5*c0)) (by fun_prop) (V.mono fun t V t0 => ?_)).trans (by simp)
    --> t : ℝ
    --> V : ∀ (ψ : (Fin 18 → Space) → ℝ), Test ψ → Pauli 9 ψ → ∃ F, Ge F 0 ∧ ∀ (x : Cfg), F x ≤ en ψ x - t * QQ X h x (ψ x) (fderiv ℝ ψ x) + K * t ^ 2 * nn x (ψ x) (fderiv ℝ ψ x)
    --> t0 : 0 < t  ⊢ a ≤ B + K * t * (40000 - 5 * c0)
    refine le_of_mul_le_mul_left ((Z (f := fun d => t*(B+K*t*(40000-5*c0))+(1+t*C+5*K*t^2)*d) (by fun_prop) ((eventually_lt_nhds e0).mono fun d de d0 => ?_)).trans (by simp)) t0
    --> d : ℝ;  de : d < e;  d0 : 0 < d
    --> ⊢ t * a ≤ t * (B + K * t * (40000 - 5 * c0)) + (1 + t * C + 5 * K * t ^ 2) * d
    obtain ⟨_,⟨ψ,s,rfl⟩,l⟩ := lt_sInf_add_pos (Set.Nonempty.image Mo.energy (s := {ψ | Mo.IsState ψ}) stEx) d0
    --> ψ : (Fin 18 → Space) → ℝ;  s : ψ ∈ {ψ | Mo.IsState ψ}
    --> l : Mo.energy ψ < sInf (Mo.energy '' {ψ | Mo.IsState ψ}) + d
    change _<Mo.groundEnergy+d at l
    --> l : Mo.energy ψ < Mo.groundEnergy + d
    have T := stT s
    --> T : Test ψ
    obtain ⟨F,f1,f2⟩ := V ψ T s.2.2.1
    --> F : Cfg → ℝ;  f1 : Ge F 0
    --> f2 : ∀ (x : Cfg), F x ≤ en ψ x - t * QQ X h x (ψ x) (fderiv ℝ ψ x) + K * t ^ 2 * nn x (ψ x) (fderiv ℝ ψ x)
    obtain ⟨G,g1,g2⟩ := H ψ s
    --> G : Cfg → ℝ;  g1 : Ge G (mean AA ψ - B)
    --> g2 : ∀ᵐ (x : Cfg), G x ≤ QQ X h x (ψ x) (fderiv ℝ ψ x) + C * en ψ x
    have k1 := (((f1.add (g1.mul t0.le)).add (.of T.ie (-1-t*C))).add (.of T.inn (-K*t^2))).fin (g2.mono fun x k => by linear_combination f2 x+t*k)
    --> k1 : (0 + t * (mean AA ψ - B) + (-1 - t * C) * ∫ (x : Cfg), en ψ x) + -K * t ^ 2 * ∫ (x : Cfg), nn x (ψ x) (fderiv ℝ ψ x) ≤ 0
    have k2 := T.nb
    --> k2 : ∫ (x : Cfg), nn x (ψ x) (fderiv ℝ ψ x) ≤ (5 * ∫ (x : Cfg), en ψ x) + (40000 - 5 * c0) * ∫ (x : Cfg), ψ x ^ 2
    rw [s.2.2.2] at k2
    --> k2 : ∫ (x : Cfg), nn x (ψ x) (fderiv ℝ ψ x) ≤ (5 * ∫ (x : Cfg), en ψ x) + (40000 - 5 * c0) * 1
    have k3 := ha ψ s (by linarith)
    --> k3 : a ≤ mean AA ψ
    have k4 : ∫ x, en ψ x≤ d := by linarith [stE s]
    linear_combination k1+K*t^2*k2+t*k3+(1+t*C+5*K*t^2)*k4
  have z : (0:ℝ) ∈ {a | ∃ ε>0, ∀ ψ, Mo.IsState ψ → Mo.energy ψ≤Mo.groundEnergy+ε → a≤ mean AA ψ} := ⟨1,one_pos,fun ψ _ _ => integral_nonneg fun x => by simp only [AA,Pi.zero_apply]; /-> ψ : (Fin 18 → Space) → ℝ;  x✝¹ : Mo.IsState ψ;  x✝ : Mo.energy ψ ≤ Mo.groundEnergy + 1;  x : Fin 18 → Space  ⊢ 0 ≤ (∑ i, 1 / ‖x i - Rn 0‖ ^ 2) * ψ x ^ 2 -/ positivity⟩
  exact ⟨le_csSup ⟨B,key⟩ z,not_le.2 ((csSup_le ⟨0,z⟩ key).trans_lt hb)⟩
end
end
end
section
open MeasureTheory Set Filter Topology Real Function
noncomputable section
open Numerics
def Enc (x c e : ℝ) := |x-c|≤ e
section
variable {x y a b e f : ℝ}
lemma Enc.const (x) : Enc x x 0 := by simp [Enc]
lemma Enc.lo (h : Enc x a e) : a-e≤ x := by linarith [(abs_le.1 h).1]
lemma Enc.hi (h : Enc x a e) : x≤ a+e := by linarith [(abs_le.1 h).2]
lemma Enc.of (h : a-e≤ x) (k : x≤ a+e) : Enc x a e := abs_le.2 ⟨by linarith,by linarith⟩
lemma Enc.ab (h : Enc x a e) : |x|≤|a|+e := by linarith [(abs_sub_abs_le_abs_sub x a).trans h]
lemma Enc.sq (h : Enc x a e) : x^2≤(|a|+e)^2 := by rw [← sq_abs]; gcongr; exact h.ab
lemma Enc.add (h : Enc x a e) (k : Enc y b f) : Enc (x+y) (a+b) (e+f) := .of (by linarith [h.lo,k.lo]) (by linarith [h.hi,k.hi])
lemma Enc.sub (h : Enc x a e) (k : Enc y b f) : Enc (x-y) (a-b) (e+f) := .of (by linarith [h.lo,k.hi]) (by linarith [h.hi,k.lo])
lemma Enc.mul (h : Enc x a e) (k : Enc y b f) : Enc (x*y) (a*b) (me a e b f) := by
  rw [Enc,me,show x*y-a*b=a*(y-b)+(x-a)*y by ring]; grw [abs_add_le,abs_mul,abs_mul]
  exact add_le_add (mul_le_mul_of_nonneg_left k (abs_nonneg _)) (mul_le_mul h k.ab (abs_nonneg _) ((abs_nonneg _).trans h))
lemma Enc.sum {x c e : ℕ → ℝ} (n) (h : ∀ i, Enc (x i) (c i) (e i)) : Enc (∑ i ∈ .range n, x i) (∑ i ∈ .range n, c i) (∑ i ∈ .range n, e i) := by
  rw [Enc,← Finset.sum_sub_distrib]; /-> ⊢ |∑ x_1 ∈ Finset.range n, (x x_1 - c x_1)| ≤ ∑ i ∈ Finset.range n, e i -/ exact (Finset.abs_sum_le_sum_abs _ _).trans (Finset.sum_le_sum fun i _ => h i)
lemma Enc.iv (h : x ∈ Icc a b) : Enc x (md a b) (hw a b) := by unfold md hw; /-> ⊢ Enc x ((a + b) / 2) ((b - a) / 2) -/ exact .of (by linarith [h.1]) (by linarith [h.2])
end
lemma fT_enc {g gc ge w wc we : ℝ} (hg : Enc g gc ge) (hw : Enc w wc we) :
  Enc (fT g w) (fT gc wc) (fTE gc ge wc we) := (Enc.add (Enc.add hg (Enc.mul (Enc.const 0.5) hw)) (Enc.const 0.00000025))
lemma fA_enc {t tc te r rc re g gc ge : ℝ} (ht : Enc t tc te) (hr : Enc r rc re) (hg : Enc g gc ge) :
  Enc (fA t r g) (fA tc rc gc) (fAE tc te rc re gc ge) := (Enc.sub ht (Enc.mul (Enc.mul (Enc.mul (Enc.const 6) hr) hr) hg))
lemma fB_enc {r rc re g gc ge h hc he w wc we : ℝ} (hr : Enc r rc re) (hg : Enc g gc ge) (hh : Enc h hc he) (hw : Enc w wc we) :
  Enc (fB r g h w) (fB rc gc hc wc) (fBE rc re gc ge hc he wc we) := (Enc.mul (Enc.mul hr hr) (Enc.sub (Enc.sub (Enc.mul (Enc.mul (Enc.mul (Enc.const 12) hr) hr) hh) (Enc.mul (Enc.const 15) hg)) (Enc.mul (Enc.const 2) hw)))
lemma fC_enc {r rc re u uc ue m mc me g gc ge w wc we : ℝ} (hr : Enc r rc re) (hu : Enc u uc ue) (hm : Enc m mc me) (hg : Enc g gc ge) (hw : Enc w wc we) :
  Enc (fC r u m g w) (fC rc uc mc gc wc) (fCE rc re uc ue mc me gc ge wc we) := (Enc.sub (Enc.mul hr (Enc.sub (Enc.mul hr (Enc.add hu hm)) (Enc.mul (Enc.const 3) (Enc.add hg hw)))) (Enc.const 1))
lemma fF_enc {r rc re p pc pe : ℝ} (hr : Enc r rc re) (hp : Enc p pc pe) :
  Enc (fF r p) (fF rc pc) (fFE rc re pc pe) := (Enc.mul (Enc.mul hr hr) hp)
lemma m0_enc {a ac ae b bc be c cc ce t tc te r rc re z zc ze d dc de : ℝ} (ha : Enc a ac ae) (hb : Enc b bc be) (hc : Enc c cc ce) (ht : Enc t tc te) (hr : Enc r rc re) (hz : Enc z zc ze) (hd : Enc d dc de) :
  Enc (m0 a b c t r z d) (m0 ac bc cc tc rc zc dc) (m0E ac ae bc be cc ce tc te rc re zc ze dc de) := (Enc.sub (Enc.mul (Enc.mul (Enc.const 4) ha) (Enc.sub (Enc.sub (Enc.add hc ht) hz) (Enc.mul hr hd))) (Enc.mul (Enc.sub hb (Enc.mul (Enc.const 2) hz)) (Enc.sub hb (Enc.mul (Enc.const 2) hz))))
lemma m1_enc {a ac ae b bc be c cc ce f fc fe r rc re z zc ze d dc de y yc ye : ℝ} (ha : Enc a ac ae) (hb : Enc b bc be) (hc : Enc c cc ce) (hf : Enc f fc fe) (hr : Enc r rc re) (hz : Enc z zc ze) (hd : Enc d dc de) (hy : Enc y yc ye) :
  Enc (m1 a b c f r z d y) (m1 ac bc cc fc rc zc dc yc) (m1E ac ae bc be cc ce fc fe rc re zc ze dc de yc ye) := (Enc.sub (Enc.mul (Enc.mul (Enc.const 4) ha) (Enc.sub (Enc.sub (Enc.sub hc hz) (Enc.mul hr hd)) (Enc.mul (Enc.mul (Enc.mul (Enc.const 2) hr) hy) hf))) (Enc.mul (Enc.sub hb (Enc.mul (Enc.const 2) hz)) (Enc.sub hb (Enc.mul (Enc.const 2) hz))))
lemma m2_enc {a ac ae b bc be f fc fe r rc re z zc ze y yc ye d dc de x xc xe : ℝ} (ha : Enc a ac ae) (hb : Enc b bc be) (hf : Enc f fc fe) (hr : Enc r rc re) (hz : Enc z zc ze) (hy : Enc y yc ye) (hd : Enc d dc de) (hx : Enc x xc xe) :
  Enc (m2 a b f r z y d x) (m2 ac bc fc rc zc yc dc xc) (m2E ac ae bc be fc fe rc re zc ze yc ye dc de xc xe) := (Enc.sub (Enc.mul (Enc.mul (Enc.const 2) (Enc.sub hb (Enc.mul (Enc.const 2) hz))) hy) (Enc.mul (Enc.mul (Enc.const 4) ha) (Enc.add (Enc.add hy (Enc.mul hr hd)) (Enc.mul hx hf))))
lemma m3_enc {a ac ae y yc ye d dc de : ℝ} (ha : Enc a ac ae) (hy : Enc y yc ye) (hd : Enc d dc de) :
  Enc (m3 a y d) (m3 ac yc dc) (m3E ac ae yc ye dc de) := (Enc.sub (Enc.const 0) (Enc.mul (Enc.const 4) (Enc.add (Enc.mul ha hd) (Enc.mul hy hy))))
lemma fD_enc {a ac ae r rc re x xc xe : ℝ} (ha : Enc a ac ae) (hr : Enc r rc re) (hx : Enc x xc xe) :
  Enc (fD a r x) (fD ac rc xc) (fDE ac ae rc re xc xe) := (Enc.add (Enc.mul (Enc.sub ha hr) (Enc.sub ha hr)) (Enc.mul (Enc.mul (Enc.mul (Enc.const 2) ha) hr) hx))
lemma fV_enc {a ac ae r rc re x xc xe g gc ge w wc we q qc qe : ℝ} (ha : Enc a ac ae) (hr : Enc r rc re) (hx : Enc x xc xe) (hg : Enc g gc ge) (hw : Enc w wc we) (hq : Enc q qc qe) :
  Enc (fV a r x g w q) (fV ac rc xc gc wc qc) (fVE ac ae rc re xc xe gc ge wc we qc qe) := (Enc.mul hq (Enc.add hw (Enc.mul (Enc.mul (Enc.mul (Enc.mul hg hr) (Enc.add (Enc.sub hr ha) (Enc.mul ha hx))) hq) hq)))
def Yh (x y z : ℝ) : ℕ → List (ℝ×ℝ)
  | 0 => [(1,(1)*(1))]
  | 1 => [(1,(z)*(1)),(1,(1)*(x)),(1,(1)*(y))]
  | 2 => [(1,(3*z^2/2 - 1/2)*(1)),(1/3,(3*z)*(x)),(1/3,(3*z)*(y)),(1/12,(3)*(x^2 - y^2)),(1/12,(3)*(2*x*y))]
  | 3 => [(1,(5*z^3/2 - 3*z/2)*(1)),(1/6,(15*z^2/2 - 3/2)*(x)),(1/6,(15*z^2/2 - 3/2)*(y)),(1/60,(15*z)*(x^2 - y^2)),(1/60,(15*z)*(2*x*y)),(1/360,(15)*(x^3 - 3*x*y^2)),(1/360,(15)*(3*x^2*y - y^3))]
  | _ => [(1,(35*z^4/8 - 15*z^2/4 + 3/8)*(1)),(1/10,(35*z^3/2 - 15*z/2)*(x)),(1/10,(35*z^3/2 - 15*z/2)*(y)),(1/180,(15*(7*z^2 - 1)/2)*(x^2 - y^2)),(1/180,(15*(7*z^2 - 1)/2)*(2*x*y)),(1/2520,(105*z)*(x^3 - 3*x*y^2)),(1/2520,(105*z)*(3*x^2*y - y^3)),(1/20160,(105)*(x^4 - 6*x^2*y^2 + y^4)),(1/20160,(105)*(4*x^3*y - 4*x*y^3))]
lemma Ppsd {l} (hl : l<5) {n} (v : Fin n → Space) (h : ∀ i, ‖v i‖=1) (a : Fin n → ℝ) : 0≤∑ i, ∑ j, a i*a j*Pl l (inner ℝ (v i) (v j)) := by
  let Y (x : Space) (k : Fin 9) := ((Yh (x 0) (x 1) (x 2) l).getD k (0,0)).2
  let c (k : Fin 9) := ((Yh 0 0 0 l).getD k (0,0)).1
  have c0 (k) : 0≤ c k := by simp only [c]; /-> ⊢ 0 ≤ ((Yh 0 0 0 l).getD ↑k (0, 0)).1 -/ interval_cases l <;> fin_cases k <;> norm_num [Yh]
  have e (x y : Space) (a : ‖x‖=1) (b : ‖y‖=1) : Pl l (inner ℝ x y)=∑ k, c k*(Y x k*Y y k) := by
    have p := n3 x; have q := n3 y; rw [a] at p; rw [b] at q
    --> p : 1 ^ 2 = x.ofLp 0 ^ 2 + x.ofLp 1 ^ 2 + x.ofLp 2 ^ 2
    --> q : 1 ^ 2 = y.ofLp 0 ^ 2 + y.ofLp 1 ^ 2 + y.ofLp 2 ^ 2
    simp only [i3,Y,c,Fin.sum_univ_succ]
    clear c0 c Y h a b
    --> a : Fin n → ℝ  ⊢ (long)
    have p2 : x 0^2=1-x 1^2-x 2^2 := by linarith
    have q2 : y 0^2=1-y 1^2-y 2^2 := by linarith
    have e3 (t : ℝ) : t^3=t^2*t := by ring
    have e4 (t : ℝ) : t^4=t^2*t^2 := by ring
    interval_cases l <;> simp [Pl,pk,Yh] <;> ring_nf <;> simp only [e3,e4,p2,q2] <;> ring
  clear_value Y c
  refine (Finset.sum_nonneg (s := .univ) fun k _ => mul_nonneg (c0 k) (mul_self_nonneg (∑ i, a i*Y (v i) k))).trans_eq ?_
  --> ⊢ ∑ i, c i * ((∑ i_1, a i_1 * Y (v i_1) i) * ∑ i_1, a i_1 * Y (v i_1) i) = …
  simp only [e _ _ (h _) (h _),Finset.sum_mul_sum]; simp only [Finset.mul_sum]
  --> ⊢ ∑ x, ∑ x_1, ∑ i, c x * (a x_1 * Y (v x_1) x * (a i * Y (v i) x)) = ∑ x, ∑ x_1, ∑ i, a x * a x_1 * (c i * (Y (v x) i * Y (v x_1) i))
  rw [Finset.sum_comm]; congr 1; ext i; rw [Finset.sum_comm]; congr 1; ext j; congr 1; ext k; /-> i j : Fin n;  k : Fin 9  ⊢ c k * (a i * Y (v i) k * (a j * Y (v j) k)) = a i * a j * (c k * (Y (v i) k * Y (v j) k)) -/ ring
lemma Pl1 (l) : Pl l 1=1 := by simp [Pl,pk]; split_ifs <;> norm_num
lemma Plb {l} (hl : l<5) {x y : Space} (a : ‖x‖=1) (b : ‖y‖=1) : |Pl l (inner ℝ x y)|≤1 := by
  have H (s) := Ppsd hl ![x,y] (by simp [a,b]) ![1,s]
  --> H : ∀ (s : ℝ), 0 ≤ ∑ i, ∑ j, ![1, s] i * ![1, s] j * Pl l (inner ℝ (![x, y] i) (![x, y] j))
  simp [a,b,Pl1,real_inner_comm x y] at H
  --> H : ∀ (s : ℝ), 0 ≤ 1 + s * Pl l (inner ℝ x y) + (s * Pl l (inner ℝ x y) + s * s)
  exact abs_le.2 ⟨by linarith [H 1],by linarith [H (-1)]⟩
lemma Penc (l) {k x} (h : x ∈ Icc (gx k) (gx (k+1))) : Enc (Pl l (1-x)) (Pc k l) (Pe k l) := by
  have e := (Enc.const 1).sub (.iv h)
  --> e : Enc (1 - x) (1 - md (gx k) (gx (k + 1))) (0 + hw (gx k) (gx (k + 1)))
  unfold Pc Pe; rw [zero_add] at e
  --> e : Enc (1 - x) (1 - md (gx k) (gx (k + 1))) (hw (gx k) (gx (k + 1)))
  --> ⊢ Enc (Pl l (1 - x)) (Pl l (1 - md (gx k) (gx (k + 1)))) (Pr l (1 - md (gx k) (gx (k + 1))) (hw (gx k) (gx (k + 1))))
  generalize 1-x=y at *; generalize 1-md _ _=c at *
  --> y c : ℝ;  e : Enc y c (hw (gx k) (gx (k + 1)))
  --> ⊢ Enc (Pl l y) (Pl l c) (Pr l c (hw (gx k) (gx (k + 1))))
  rw [Enc,Pr]; rw [Enc] at e; grw [← e]
  --> e : |y - c| ≤ hw (gx k) (gx (k + 1))
  --> ⊢ |Pl l y - Pl l c| ≤ |pk l 1 + 2 * pk l 2 * c + 3 * pk l 3 * c ^ 2 + 4 * pk l 4 * c ^ 3| * |y - c| ^ 1 + |pk l 2 + 3 * pk l 3 * c + 6 * pk l 4 * c ^ 2| * |y - c| ^ 2 + |pk l 3 + 4 * pk l 4 * c| * |y - c| ^ 3 + |pk l 4| * |y - c| ^ 4
  simp only [← abs_pow,← abs_mul]
  --> ⊢ |Pl l y - Pl l c| ≤ |(… + 4 * pk l 4 * c ^ 3) * (y - c) ^ 1| + |(pk l 2 + 3 * pk l 3 * c + 6 * pk l 4 * c ^ 2) * (y - c) ^ 2| + |(pk l 3 + 4 * pk l 4 * c) * (y - c) ^ 3| + |pk l 4 * (y - c) ^ 4|
  refine le_trans (le_of_eq ?_) ((abs_add_le _ _).trans (add_le_add (abs_add_three _ _ _) le_rfl))
  --> ⊢ |Pl l y - Pl l c| = |… + … + … + pk l 4 * (y - c) ^ 4|
  congr 1; unfold Pl; /-> ⊢ pk l 0 + pk l 1 * y + pk l 2 * y ^ 2 + pk l 3 * y ^ 3 + pk l 4 * y ^ 4 - (pk l 0 + pk l 1 * c + pk l 2 * c ^ 2 + pk l 3 * c ^ 3 + pk l 4 * c ^ 4) = … -/ ring
@[fun_prop] lemma T_c (p f) : Continuous (T p f) := by unfold T; /-> ⊢ Continuous fun s => ∑ k ∈ Finset.range (nk f), co f k * max (kn f k - s) 0 ^ p -/ fun_prop
lemma mxd (p : ℕ) (x : ℝ) : HasDerivAt (fun x : ℝ => max x 0^(p+2)) ((p+2)*max x 0^(p+1)) x := …  -- left out, as it's proved elsewhere
lemma T_d (p f s) : HasDerivAt (T (p+2) f) (-((p:ℝ)+2)*T (p+1) f s) s := by
  refine (HasDerivAt.fun_sum (u := .range (nk f)) fun k _ => ((mxd p _).comp_const_sub (kn f k) s).const_mul (co f k)).congr_deriv ?_
  --> ⊢ ∑ i ∈ Finset.range (nk f), co f i * -((↑p + 2) * max (kn f i - s) 0 ^ (p + 1)) = -(↑p + 2) * T (p + 1) f s
  rw [T,Finset.mul_sum]; congr 1; ext k; /-> k : ℕ  ⊢ co f k * -((↑p + 2) * max (kn f k - s) 0 ^ (p + 1)) = -(↑p + 2) * (co f k * max (kn f k - s) 0 ^ (p + 1)) -/ ring
lemma T_cd (p f) : ContDiff ℝ 1 (T (p+2) f) := contDiff_one_iff_deriv.2 ⟨fun s => (T_d p f s).differentiableAt,by rw [funext fun s => (T_d p f s).deriv]; /-> ⊢ Continuous fun s => -(↑p + 2) * T (p + 1) f s -/ fun_prop⟩
lemma Tenc (f) {a b r} (a0 : 0≤ a) (h : r ∈ Icc a b) : Enc (T 1 f (r^2)) (Tc 1 f a b) (e1 f a b) ∧ Enc (T 2 f (r^2)) (Tc 2 f a b) (e2 f a b) ∧ Enc (T 3 f (r^2)) (Tc 3 f a b) (e3 f a b) := by
  have k : r^2 ∈ Icc (a^2) (b^2) := ⟨pow_le_pow_left₀ a0 h.1 2,pow_le_pow_left₀ (a0.trans h.1) h.2 2⟩
  have m : md (a^2) (b^2) ∈ Icc (a^2) (b^2) := by unfold md; /-> ⊢ (a ^ 2 + b ^ 2) / 2 ∈ Icc (a ^ 2) (b ^ 2) -/ constructor <;> linarith [k.1,k.2]
  have A (s) (h : s ∈ Icc (a^2) (b^2)) : Enc (T 1 f s) (Tc 1 f a b) (e1 f a b) := by
    have d := Enc.iv h
    --> d : Enc s (md (a ^ 2) (b ^ 2)) (hw (a ^ 2) (b ^ 2))
    have E := (Enc.sum (nk f) fun k => show Enc (co f k*max (kn f k-s) 0^1+(if a^2< kn f k then co f k else 0)*(s-md (a^2) (b^2))) (co f k*max (kn f k-md (a^2) (b^2)) 0^1) ((if a^2< kn f k ∧ kn f k< b^2 then |co f k| else 0)*hw (a^2) (b^2)) from by
      --> k : ℕ
      --> ⊢ Enc (co f k * max (kn f k - s) 0 ^ 1 + (if a ^ 2 < kn f k then co f k else 0) * (s - md (a ^ 2) (b ^ 2))) (co f k * max (kn f k - md (a ^ 2) (b ^ 2)) 0 ^ 1) ((if a ^ 2 < kn f k ∧ kn f k < b ^ 2 then |co f k| else 0) * hw (a ^ 2) (b ^ 2))
      generalize kn f k=t; generalize md _ _=c at *; rw [Enc]
      --> t c : ℝ;  m : c ∈ Icc (a ^ 2) (b ^ 2);  d : Enc s c (hw (a ^ 2) (b ^ 2))
      --> ⊢ |co f k * max (t - s) 0 ^ 1 + (if a ^ 2 < t then co f k else 0) * (s - c) - co f k * max (t - c) 0 ^ 1| ≤ (if a ^ 2 < t ∧ t < b ^ 2 then |co f k| else 0) * hw (a ^ 2) (b ^ 2)
      by_cases p : a^2< t
      --> p : a ^ 2 < t
      · by_cases q : t< b^2
        --> q : t < b ^ 2
        · simp only [p,q,and_self,if_true,pow_one,← mul_add,← mul_sub,abs_mul]; gcongr
          --> ⊢ |max (t - s) 0 + (s - c) - max (t - c) 0| ≤ hw (a ^ 2) (b ^ 2)
          have := d.lo; have := d.hi
          --> this✝ : c - hw (a ^ 2) (b ^ 2) ≤ s;  this : s ≤ c + hw (a ^ 2) (b ^ 2)
          rw [abs_le]; /-> ⊢ -hw (a ^ 2) (b ^ 2) ≤ … ∧ max (t - s) 0 + (s - c) - max (t - c) 0 ≤ hw (a ^ 2) (b ^ 2) -/ constructor <;> simp only [max_def] <;> split_ifs <;> linarith
        --> q : ¬t < b ^ 2
        · simp [p,q,h.2.trans (not_lt.1 q),m.2.trans (not_lt.1 q)]; /-> ⊢ co f k * (t - s) + co f k * (s - c) - co f k * (t - c) = 0 -/ ring
      --> p : ¬a ^ 2 < t
      · simp [p,(not_lt.1 p).trans h.1,(not_lt.1 p).trans m.1]).sub ((Enc.const (∑ k ∈ .range (nk f), if a^2< kn f k then co f k else 0)).mul (d.sub (.const (md (a^2) (b^2)))))
    simp only [Finset.sum_add_distrib,← Finset.sum_mul,me] at E
    simp only [Tc,T,e1]; /-> ⊢ Enc (∑ k ∈ Finset.range (nk f), co f k * max (kn f k - s) 0 ^ 1) (∑ k ∈ Finset.range (nk f), co f k * max (kn f k - md (a ^ 2) (b ^ 2)) 0 ^ 1) (hw (a ^ 2) (b ^ 2) * (|∑ k ∈ Finset.range (nk f), if a ^ 2 < kn f k then co f k else 0| + ∑ k ∈ Finset.range (nk f), if a ^ 2 < kn f k ∧ kn f k < b ^ 2 then |co f k| else 0)) -/ convert E using 1 <;> ring
  have S (p) {c e} (H : ∀ s ∈ Icc (a^2) (b^2), Enc (T (p+1) f s) c e) (s) (h : s ∈ Icc (a^2) (b^2)) : Enc (T (p+2) f s) (Tc (p+2) f a b) ((p+2)*(|c|+e)*hw (a^2) (b^2)) := by
    have B (s) (h : s ∈ Icc (a^2) (b^2)) : ‖-((p:ℝ)+2)*T (p+1) f s‖≤(p+2)*(|c|+e) := by rw [norm_mul,norm_neg,norm_of_nonneg (by positivity)]; gcongr; /-> ⊢ ‖T (p + 1) f s‖ ≤ |c| + e -/ exact (H s h).ab
    exact ((convex_Icc _ _).norm_image_sub_le_of_norm_hasDerivWithin_le (fun s _ => (T_d p f s).hasDerivWithinAt) B m h).trans (mul_le_mul_of_nonneg_left (Enc.iv h) ((norm_nonneg _).trans (B s h)))
  have B := S 0 A; have C := S 1 B _ k; have B := B _ k
  --> B✝ : ∀ s ∈ Icc (a ^ 2) (b ^ 2), Enc (T (0 + 2) f s) (Tc (0 + 2) f a b) ((↑0 + 2) * (|Tc 1 f a b| + e1 f a b) * hw (a ^ 2) (b ^ 2))
  --> C : Enc (T (1 + 2) f (r ^ 2)) (Tc (1 + 2) f a b) ((↑1 + 2) * (|Tc (0 + 2) f a b| + (↑0 + 2) * (|Tc 1 f a b| + e1 f a b) * hw (a ^ 2) (b ^ 2)) * hw (a ^ 2) (b ^ 2))
  --> B : Enc (T (0 + 2) f (r ^ 2)) (Tc (0 + 2) f a b) ((↑0 + 2) * (|Tc 1 f a b| + e1 f a b) * hw (a ^ 2) (b ^ 2))
  norm_num at B C; /-> B : Enc (T 2 f (r ^ 2)) (Tc 2 f a b) (2 * (|Tc 1 f a b| + e1 f a b) * hw (a ^ 2) (b ^ 2));  C : Enc (T 3 f (r ^ 2)) (Tc 3 f a b) (3 * (|Tc 2 f a b| + 2 * (|Tc 1 f a b| + e1 f a b) * hw (a ^ 2) (b ^ 2)) * hw (a ^ 2) (b ^ 2)) -/ exact ⟨A _ k,B,C⟩
def Ls := ∑ i ∈ .range (sz 1), (g1 (i+1)-g1 i)*(g1 (i+1)*(|Tc 1 3 (g1 i) (g1 (i+1))|+e1 3 (g1 i) (g1 (i+1))))^2
def Ms := ∑ l ∈ .range 5, ∑ n ∈ .range 10, mm l n^2
structure FF : Prop where
  Gx : Grid gx (sz 0) 2
  G1 : Grid g1 (sz 1) (69/16)
  G3 : Grid g3 (sz 2) (69/16)
  G2 : Grid g2 (sz 3) (69/16)
  hk : ∀ f<54, ∀ k< nk f, kn f k≤(69/16)^2
  hc : ∀ k< nk 0, 0≤ co 0 k
  hm : 1≤ mu*(69/16)^2
  hz : 0≤ zz 0 (sz 1) ∧ 0< zz 1 (sz 1) ∧ (69/16*zz 2 (sz 1))^2≤69/16*zz 1 (sz 1)*(zz 3 (sz 1)+1)
  hg : ∀ i< sz 2, ga i*g3 (i+1)≤ wl i*(69/16-g3 (i+1))
  ho : ∀ i< sz 1, 0< ode i
  hv : ∀ i< sz 3, pot i≤0
  hp : ∀ j< sz 2, ∀ i< j+1, pair i j≤0
lemma cover (g : ℕ → ℝ) {r} (a : g 0≤ r) (n) (b : r≤ g (n+1)) : ∃ i< n+1, r ∈ Icc (g i) (g (i+1)) := by
  induction n with
  --> b : r ≤ g (0 + 1)  ⊢ ∃ i < 0 + 1, r ∈ Icc (g i) (g (i + 1))
  | zero => exact ⟨0,by simp,a,b⟩
  | succ n ih =>
    --> ih : r ≤ g (n + 1) → ∃ i < n + 1, r ∈ Icc (g i) (g (i + 1));  b : r ≤ g (n + 1 + 1)
    --> ⊢ ∃ i < n + 1 + 1, r ∈ Icc (g i) (g (i + 1))
    rcases le_total r (g (n+1)) with h|h
    --> h : r ≤ g (n + 1)
    · obtain ⟨i,p,q⟩ := ih h; /-> i : ℕ;  p : i < n + 1;  q : r ∈ Icc (g i) (g (i + 1)) -/ exact ⟨i,by omega,q⟩
    --> h : g (n + 1) ≤ r
    · exact ⟨n+1,by simp,h,b⟩
lemma Grid.cov {g n R r} (G : Grid g n R) (a : 0≤ r) (b : r≤R) (p : 0<R := by norm_num) : ∃ i< n, r ∈ Icc (g i) (g (i+1)) := by
  cases n with
  --> G : Grid g 0 R  ⊢ ∃ i < 0, r ∈ Icc (g i) (g (i + 1))
  | zero => linarith [G.z,G.e]
  --> G : Grid g (n + 1) R  ⊢ ∃ i < n + 1, r ∈ Icc (g i) (g (i + 1))
  | succ n => exact cover g (G.z.trans_le a) n (b.trans G.e.ge)
lemma allof {p : ℕ → Prop} [DecidablePred p] {n} (h : ∑ k ∈ .range n, (if p k then (0:ℝ) else 1)≤0) {k} (l : k< n) : p k := by
  have := (Finset.single_le_sum (fun k _ => by split_ifs <;> simp) (Finset.mem_range.2 l)).trans h
  --> this : (if p k then 0 else 1) ≤ 0
  by_contra c; /-> c : ¬p k  ⊢ False -/ norm_num [c] at this
lemma q2 {a b c : ℝ} (h : 0< a) (k : b^2≤ a*c) (x y : ℝ) : 0≤ a*x^2+2*b*x*y+c*y^2 := nonneg_of_mul_nonneg_right (by linear_combination sq_nonneg (a*x+b*y)+y^2*k) h
def tf (r : ℝ) := fT (T 3 0 (r^2)) (T 2 1 (r^2))
def af (r : ℝ) := fA (tf r) r (T 2 0 (r^2))
def bf (r : ℝ) := fB r (T 2 0 (r^2)) (T 1 0 (r^2)) (T 1 1 (r^2))
def cfn (r : ℝ) := fC r (T 1 2 (r^2)) mu (T 3 0 (r^2)) (T 2 1 (r^2))
def wf (r : ℝ) := T 2 1 (r^2)+0.000001
def Ff (l n : ℕ) (r : ℝ) := T 1 (4+10*l+n) (r^2)
def Kf (r s c : ℝ) := ∑ l ∈ .range 5, (∑ n ∈ .range 10, Ff l n r*Ff l n s)*Pl l c
def Uf (r c : ℝ) := (∑ l ∈ .range 5, (∑ n ∈ .range 10, mm l n*Ff l n r)*Pl l c)-(∑ l ∈ .range 5, ∑ n ∈ .range 10, Ff l n r^2)/2
def Vf (a r x : ℝ) := fV a r x (T 3 0 (r^2)) (T 2 1 (r^2)) (1/√(fD a r x))
namespace FF
variable (H : FF)
include H
lemma out {r : ℝ} (h : 69/16≤ r) (p f) (a : p≠0) (b : f<54) : T p f (r^2)=0 := Finset.sum_eq_zero fun k m => by
  --> ⊢ co f k * max (kn f k - r ^ 2) 0 ^ p = 0
  have := (H.hk f b k (Finset.mem_range.1 m)).trans (pow_le_pow_left₀ (by norm_num) h 2)
  --> this : kn f k ≤ r ^ 2
  simp [this,a]
lemma cell {i} (hi : i< sz 1) {r} (h : r ∈ Icc (g1 i) (g1 (i+1))) : 0< wf r ∧ CellOK (tf r) (af r) (bf r) (cfn r) (r*r*T 1 3 (r^2)) r (fun k => zz k i+(r-g1 i)*slo g1 (zz k) i) (fun k => slo g1 (zz k) i) := by
  have E (f) := Tenc f (H.G1.nn hi.le) h
  --> E : ∀ (f : ℕ), Enc (T 1 f (r ^ 2)) (Tc 1 f (g1 i) (g1 (i + 1))) (e1 f (g1 i) (g1 (i + 1))) ∧ Enc (T 2 f (r ^ 2)) (Tc 2 f (g1 i) (g1 (i + 1))) (e2 f (g1 i) (g1 (i + 1))) ∧ Enc (T 3 f (r ^ 2)) (Tc 3 f (g1 i) (g1 (i + 1))) (e3 f (g1 i) (g1 (i + 1)))
  have R := Enc.iv h
  --> R : Enc r (md (g1 i) (g1 (i + 1))) (hw (g1 i) (g1 (i + 1)))
  have D (k) := Enc.const (slo g1 (zz k) i)
  --> D : ∀ (k : ℕ), Enc (slo g1 (zz k) i) (slo g1 (zz k) i) 0
  have Z (k) : Enc (zz k i+(r-g1 i)*slo g1 (zz k) i) (md (zz k i) (zz k (i+1))) |hw (zz k i) (zz k (i+1))| := by
    have p := sub_pos.2 (H.G1.lt i hi)
    --> p : 0 < g1 (i + 1) - g1 i
    convert (Enc.const (zz k i)).add ((R.sub (.const (g1 i))).mul (D k)) using 1
    --> ⊢ md (zz k i) (zz k (i + 1)) = zz k i + (md (g1 i) (g1 (i + 1)) - g1 i) * slo g1 (zz k) i
    · simp only [md,slo]; field_simp; /-> ⊢ (zz k i + zz k (i + 1)) * (g1 (i + 1) - g1 i) = zz k i * 2 * (g1 (i + 1) - g1 i) + (g1 i + g1 (i + 1) - 2 * g1 i) * (zz k (i + 1) - zz k i) -/ ring
    --> ⊢ |hw (zz k i) (zz k (i + 1))| = 0 + me (md (g1 i) (g1 (i + 1)) - g1 i) (hw (g1 i) (g1 (i + 1)) + 0) (slo g1 (zz k) i) 0
    · simp [me,hw,slo,abs_div,abs_of_pos p]; /-> ⊢ |zz k (i + 1) - zz k i| / 2 = (g1 (i + 1) - g1 i) / 2 * (|zz k (i + 1) - zz k i| / (g1 (i + 1) - g1 i)) -/ field_simp
  have t := fT_enc (E 0).2.2 (E 1).2.1
  --> t : Enc (fT (T 3 0 (r ^ 2)) (T 2 1 (r ^ 2))) (fT (Tc 3 0 (g1 i) (g1 (i + 1))) (Tc 2 1 (g1 i) (g1 (i + 1)))) (fTE (Tc 3 0 (g1 i) (g1 (i + 1))) (e3 0 (g1 i) (g1 (i + 1))) (Tc 2 1 (g1 i) (g1 (i + 1))) (e2 1 (g1 i) (g1 (i + 1))))
  have a := fA_enc t R (E 0).2.1
  have b := fB_enc R (E 0).2.1 (E 0).1 (E 1).1
  --> b : Enc (fB r (T 2 0 (r ^ 2)) (T 1 0 (r ^ 2)) (T 1 1 (r ^ 2))) (fB (md (g1 i) (g1 (i + 1))) (Tc 2 0 (g1 i) (g1 (i + 1))) (Tc 1 0 (g1 i) (g1 (i + 1))) (Tc 1 1 (g1 i) (g1 (i + 1)))) (fBE (md (g1 i) (g1 (i + 1))) (hw (g1 i) (g1 (i + 1))) (Tc 2 0 (g1 i) (g1 (i + 1))) (e2 0 (g1 i) (g1 (i + 1))) (Tc 1 0 (g1 i) (g1 (i + 1))) (e1 0 (g1 i) (g1 (i + 1))) (Tc 1 1 (g1 i) (g1 (i + 1))) (e1 1 (g1 i) (g1 (i + 1))))
  have c := fC_enc R (E 2).1 (.const mu) (E 0).2.2 (E 1).2.1
  --> c : Enc (fC r (T 1 2 (r ^ 2)) mu (T 3 0 (r ^ 2)) (T 2 1 (r ^ 2))) (fC (md (g1 i) (g1 (i + 1))) (Tc 1 2 (g1 i) (g1 (i + 1))) mu (Tc 3 0 (g1 i) (g1 (i + 1))) (Tc 2 1 (g1 i) (g1 (i + 1)))) (fCE (md (g1 i) (g1 (i + 1))) (hw (g1 i) (g1 (i + 1))) (Tc 1 2 (g1 i) (g1 (i + 1))) (e1 2 (g1 i) (g1 (i + 1))) mu 0 (Tc 3 0 (g1 i) (g1 (i + 1))) (e3 0 (g1 i) (g1 (i + 1))) (Tc 2 1 (g1 i) (g1 (i + 1))) (e2 1 (g1 i) (g1 (i + 1))))
  have f := fF_enc R (E 3).1
  --> f : Enc (fF r (T 1 3 (r ^ 2))) (fF (md (g1 i) (g1 (i + 1))) (Tc 1 3 (g1 i) (g1 (i + 1)))) (fFE (md (g1 i) (g1 (i + 1))) (hw (g1 i) (g1 (i + 1))) (Tc 1 3 (g1 i) (g1 (i + 1))) (e1 3 (g1 i) (g1 (i + 1))))
  have n1 := m1_enc a b c f R (Z 1) (D 1) (Z 2)
  have n2 := m2_enc a b f R (Z 1) (Z 2) (D 2) (Z 3)
  have n3 := m3_enc a (Z 2) (D 3)
  have o := H.ho i hi
  --> o : 0 < ode i
  simp only [ode,lt_min_iff] at o
  obtain ⟨⟨o1,o2⟩,o3,o4,o5,o6⟩ := o
  --> o1 : 0 < Tc 2 1 (g1 i) (g1 (i + 1)) - e2 1 (g1 i) (g1 (i + 1)) + 1e-6
  --> o2 : 0 < fT (Tc 3 0 (g1 i) (g1 (i + 1))) (Tc 2 1 (g1 i) (g1 (i + 1))) - fTE (Tc 3 0 (g1 i) (g1 (i + 1))) (e3 0 (g1 i) (g1 (i + 1))) (Tc 2 1 (g1 i) (g1 (i + 1))) (e2 1 (g1 i) (g1 (i + 1)))
  --> o3 : 0 < fA (fT (Tc 3 0 (g1 i) (g1 (i + 1))) (Tc 2 1 (g1 i) (g1 (i + 1)))) (md (g1 i) (g1 (i + 1))) (Tc 2 0 (g1 i) (g1 (i + 1))) - fAE (fT (Tc 3 0 (g1 i) (g1 (i + 1))) (Tc 2 1 (g1 i) (g1 (i + 1)))) (fTE (Tc 3 0 (g1 i) (g1 (i + 1))) (e3 0 (g1 i) (g1 (i + 1))) (Tc 2 1 (g1 i) (g1 (i + 1))) (e2 1 (g1 i) (g1 (i + 1)))) (md (g1 i) (g1 (i + 1))) (hw (g1 i) (g1 (i + 1))) (Tc 2 0 (g1 i) (g1 (i + 1))) (e2 0 (g1 i) (g1 (i + 1)))
  have p0 : 0< af r := o3.trans_le a.lo
  have p1 := o4.trans_le (m0_enc a b c t R (Z 0) (D 0)).lo
  --> p1 : 0 < m0 (fA (fT (T 3 0 (r ^ 2)) (T 2 1 (r ^ 2))) r (T 2 0 (r ^ 2))) (fB r (T 2 0 (r ^ 2)) (T 1 0 (r ^ 2)) (T 1 1 (r ^ 2))) (fC r (T 1 2 (r ^ 2)) mu (T 3 0 (r ^ 2)) (T 2 1 (r ^ 2))) (fT (T 3 0 (r ^ 2)) (T 2 1 (r ^ 2))) r (zz 0 i + (r - g1 i) * slo g1 (zz 0) i) (slo g1 (zz 0) i)
  have p2 := o5.trans_le n1.lo
  --> p2 : 0 < m1 (fA (fT (T 3 0 (r ^ 2)) (T 2 1 (r ^ 2))) r (T 2 0 (r ^ 2))) (fB r (T 2 0 (r ^ 2)) (T 1 0 (r ^ 2)) (T 1 1 (r ^ 2))) (fC r (T 1 2 (r ^ 2)) mu (T 3 0 (r ^ 2)) (T 2 1 (r ^ 2))) (fF r (T 1 3 (r ^ 2))) r (zz 1 i + (r - g1 i) * slo g1 (zz 1) i) (slo g1 (zz 1) i) (zz 2 i + (r - g1 i) * slo g1 (zz 2) i)
  have o7 := (sub_pos.1 o6).le
  have p3 := q2 p2 (n2.sq.trans (o7.trans (mul_le_mul n1.lo n3.lo (nonneg_of_mul_nonneg_right ((sq_nonneg _).trans o7) o5) p2.le)))
  refine ⟨o1.trans_le (add_le_add (E 1).2.1.lo le_rfl),o2.le.trans t.lo,fun q m => nonneg_of_mul_nonneg_right ?_ p0,fun q m y => nonneg_of_mul_nonneg_right ?_ p0⟩
  --> q m : ℝ
  --> ⊢ 0 ≤ af r * (af r * q ^ 2 + (bf r - 2 * … 0) * q * m + (cfn r + tf r - (fun k => zz k i + (r - g1 i) * slo g1 (zz k) i) 0 - r * (fun k => slo g1 (zz k) i) 0) * m ^ 2)
  · have s := sq_nonneg (2*af r*q+(bf r-2*(zz 0 i+(r-g1 i)*slo g1 (zz 0) i))*m)
    --> s : 0 ≤ (2 * af r * q + (bf r - 2 * (zz 0 i + (r - g1 i) * slo g1 (zz 0) i)) * m) ^ 2
    simp only [m0,af,bf,cfn,tf] at s p1 ⊢
    --> p1 : 0 < 4 * fA … r (T 2 0 (r ^ 2)) * (fC r (T 1 2 (r ^ 2)) mu (T 3 0 (r ^ 2)) (T 2 1 (r ^ 2)) + fT (T 3 0 (r ^ 2)) (T 2 1 (r ^ 2)) - … - r * slo g1 (zz 0) i) - (fB r (T 2 0 (r ^ 2)) (T 1 0 (r ^ 2)) (T 1 1 (r ^ 2)) - 2 * (zz 0 i + (r - g1 i) * slo g1 (zz 0) i)) * (fB r (T 2 0 (r ^ 2)) (T 1 0 (r ^ 2)) (T 1 1 (r ^ 2)) - 2 * (zz 0 i + (r - g1 i) * slo g1 (zz 0) i))
    --> s : 0 ≤ (2 * fA (fT (T 3 0 (r ^ 2)) (T 2 1 (r ^ 2))) r (T 2 0 (r ^ 2)) * q + (fB r (T 2 0 (r ^ 2)) (T 1 0 (r ^ 2)) (T 1 1 (r ^ 2)) - …) * m) ^ 2
    --> ⊢ 0 ≤ fA (fT (T 3 0 (r ^ 2)) (T 2 1 (r ^ 2))) r (T 2 0 (r ^ 2)) * (fA (fT (T 3 0 (r ^ 2)) (T 2 1 (r ^ 2))) r (T 2 0 (r ^ 2)) * q ^ 2 + (fB r (T 2 0 (r ^ 2)) (T 1 0 (r ^ 2)) (T 1 1 (r ^ 2)) - 2 * (zz 0 i + (r - g1 i) * slo g1 (zz 0) i)) * q * m + (fC r (T 1 2 (r ^ 2)) mu (T 3 0 (r ^ 2)) (T 2 1 (r ^ 2)) + fT (T 3 0 (r ^ 2)) (T 2 1 (r ^ 2)) - (zz 0 i + (r - g1 i) * slo g1 (zz 0) i) - r * slo g1 (zz 0) i) * m ^ 2)
    linear_combination (s+m^2*p1)/4
  --> q m y : ℝ  ⊢ (long)
  · have s := sq_nonneg (2*af r*q+(bf r-2*(zz 1 i+(r-g1 i)*slo g1 (zz 1) i))*m-2*(zz 2 i+(r-g1 i)*slo g1 (zz 2) i)*y)
    --> s : 0 ≤ (2 * af r * q + (bf r - 2 * (zz 1 i + (r - g1 i) * slo g1 (zz 1) i)) * m - 2 * (zz 2 i + (r - g1 i) * slo g1 (zz 2) i) * y) ^ 2
    --> ⊢ (long)
    simp only [m1,m2,m3,fF,af,bf,cfn,tf] at s p3 ⊢
    --> s : 0 ≤ (2 * fA (fT (T 3 0 (r ^ 2)) (T 2 1 (r ^ 2))) r (T 2 0 (r ^ 2)) * q + (fB r (T 2 0 (r ^ 2)) (T 1 0 (r ^ 2)) (T 1 1 (r ^ 2)) - …) * m - …) ^ 2
    --> ⊢ (long)
    linear_combination (s+p3 m y)/4
lemma wpos {r} (h : 0≤ r) : 0< wf r := by
  rcases le_total r (69/16) with k|k
  --> k : r ≤ 69 / 16
  · obtain ⟨i,a,b⟩ := H.G1.cov h k; /-> i : ℕ;  a : i < sz 1;  b : r ∈ Icc (g1 i) (g1 (i + 1)) -/ exact (H.cell a b).1
  --> k : 69 / 16 ≤ r
  · norm_num [wf,H.out k]
lemma Fout {r : ℝ} (h : 69/16≤ r) (l n) (a : l<5) (b : n<10) : Ff l n r=0 := H.out h _ _ (by simp) (by omega)
lemma potb {r x} (r0 : 0≤ r) (x0 : 0≤ x) (x2 : x≤2) : T 1 2 (r^2)+5*Vf 4.376 r x+11*Vf 9.373 r x≤Uf r (1-x) := by
  rcases le_total (69/16) r with k|r1
  --> k : 69 / 16 ≤ r
  · simp [Vf,fV,Uf,H.out k,H.Fout k,Finset.sum_range_succ]
  --> r1 : r ≤ 69 / 16
  obtain ⟨i,hi,h⟩ := H.G2.cov r0 r1
  --> i : ℕ;  hi : i < sz 3;  h : r ∈ Icc (g2 i) (g2 (i + 1))
  obtain ⟨k,hk,hx⟩ := H.Gx.cov x0 x2
  --> k : ℕ;  hk : k < sz 0;  hx : x ∈ Icc (gx k) (gx (k + 1))
  have E (f) := Tenc f (H.G2.nn hi.le) h
  --> E : ∀ (f : ℕ), Enc (T 1 f (r ^ 2)) (Tc 1 f (g2 i) (g2 (i + 1))) (e1 f (g2 i) (g2 (i + 1))) ∧ Enc (T 2 f (r ^ 2)) (Tc 2 f (g2 i) (g2 (i + 1))) (e2 f (g2 i) (g2 (i + 1))) ∧ Enc (T 3 f (r ^ 2)) (Tc 3 f (g2 i) (g2 (i + 1))) (e3 f (g2 i) (g2 (i + 1)))
  have o := H.hv i hi
  --> o : pot i ≤ 0
  simp only [pot,Nat.cast_one] at o
  have o := allof o hk
  have V (a : ℝ) (ha : 4.376≤ a) {g ge w we} (G : Enc (T 3 0 (r^2)) g ge) (W : Enc (T 2 1 (r^2)) w we) : Vf a r x≤ nv a (md (g2 i) (g2 (i+1))) (hw (g2 i) (g2 (i+1))) (md (gx k) (gx (k+1))) (hw (gx k) (gx (k+1))) g ge w we := by
    have d := fD_enc (.const a) (.iv h) (.iv hx)
    --> d : Enc (fD a r x) (fD a (md (g2 i) (g2 (i + 1))) (md (gx k) (gx (k + 1)))) (fDE a 0 (md (g2 i) (g2 (i + 1))) (hw (g2 i) (g2 (i + 1))) (md (gx k) (gx (k + 1))) (hw (gx k) (gx (k + 1))))
    have p : 0.0001≤ fD a r x := by
      have : 0≤2*a*r*x := by positivity
      unfold fD; /-> ⊢ 1e-4 ≤ (a - r) * (a - r) + 2 * a * r * x -/ linarith [sq_nonneg (a-r-0.01)]
    exact (fV_enc (.const a) (.iv h) (.iv hx) G W (.iv ⟨one_div_le_one_div_of_le (by positivity) (sqrt_le_sqrt d.hi),one_div_le_one_div_of_le (by positivity) (sqrt_le_sqrt (max_le d.lo p))⟩)).hi
  have u := (Enc.sum 5 fun l => (Enc.sum 10 fun n => (Enc.const (mm l n)).mul (E (4+10*l+n)).1).mul (Penc l hx)).lo
  have s := Finset.sum_le_sum (s := .range 5) fun l _ => Finset.sum_le_sum (s := .range 10) fun n _ => (E (4+10*l+n)).1.sq
  --> s : ∑ i ∈ Finset.range 5, ∑ i_1 ∈ Finset.range 10, T 1 (4 + 10 * i + i_1) (r ^ 2) ^ 2 ≤ ∑ i_1 ∈ Finset.range 5, ∑ i_2 ∈ Finset.range 10, (|Tc 1 (4 + 10 * i_1 + i_2) (g2 i) (g2 (i + 1))| + e1 (4 + 10 * i_1 + i_2) (g2 i) (g2 (i + 1))) ^ 2
  simp only [Uf,Ff,ub] at o ⊢
  --> ⊢ … ≤ ∑ l ∈ Finset.range 5, (∑ n ∈ Finset.range 10, mm l n * T 1 (4 + 10 * l + n) (r ^ 2)) * Pl l (1 - x) - (∑ l ∈ Finset.range 5, ∑ n ∈ Finset.range 10, T 1 (4 + 10 * l + n) (r ^ 2) ^ 2) / 2
  linear_combination o+u+s/2+(E 2).1.hi+5*V 4.376 le_rfl (E 0).2.2 (E 1).2.1+11*V 9.373 (by norm_num) (E 0).2.2 (E 1).2.1
lemma gnn (s) : 0≤T 3 0 s := Finset.sum_nonneg fun k h => by have := H.hc k (Finset.mem_range.1 h); /-> this : 0 ≤ co 0 k  ⊢ 0 ≤ co 0 k * max (kn 0 k - s) 0 ^ 3 -/ positivity
lemma gan : Antitone (T 3 0) := fun a b l => Finset.sum_le_sum fun k h => by have := H.hc k (Finset.mem_range.1 h); /-> this : 0 ≤ co 0 k  ⊢ co 0 k * max (kn 0 k - b) 0 ^ 3 ≤ co 0 k * max (kn 0 k - a) 0 ^ 3 -/ gcongr
lemma gcv {a b r s : ℝ} (h : a< b) (p : a≤ r) (q : b≤ s) (l : r≤ s) : T 3 0 r-T 3 0 s≤(T 3 0 a-T 3 0 b)/(b-a)*(s-r) := by
  rcases l.eq_or_lt with rfl|l
  --> q : b ≤ r;  l : r ≤ r  ⊢ T 3 0 r - T 3 0 r ≤ (T 3 0 a - T 3 0 b) / (b - a) * (r - r)
  · simp
  --> l : r < s
  have C : ConvexOn ℝ univ (T 3 0) := Monotone.convexOn_univ_of_deriv (fun s => (T_d 1 0 s).differentiableAt) fun a b l => by
    --> h : a✝ < b✝;  p : a✝ ≤ r;  q : b✝ ≤ s;  l : a ≤ b  ⊢ deriv (T 3 0) a ≤ deriv (T 3 0) b
    rw [(T_d 1 0 a).deriv,(T_d 1 0 b).deriv]
    --> ⊢ -(↑1 + 2) * T (1 + 1) 0 a ≤ -(↑1 + 2) * T (1 + 1) 0 b
    exact mul_le_mul_of_nonpos_left (Finset.sum_le_sum fun k h => by have := H.hc k (Finset.mem_range.1 h); gcongr) (by norm_num)
  have u := C.secant_mono trivial trivial trivial h.ne' (h.trans_le q).ne' q
  --> u : (T 3 0 b - T 3 0 a) / (b - a) ≤ (T 3 0 s - T 3 0 a) / (s - a)
  have v := C.secant_mono trivial trivial trivial (h.trans_le q).ne l.ne p
  --> v : (T 3 0 a - T 3 0 s) / (a - s) ≤ (T 3 0 r - T 3 0 s) / (r - s)
  rw [← div_le_iff₀ (sub_pos.2 l)]
  --> ⊢ (T 3 0 r - T 3 0 s) / (s - r) ≤ (T 3 0 a - T 3 0 b) / (b - a)
  rw [← neg_sub s a,← neg_sub s r,div_neg,div_neg] at v
  --> v : -((T 3 0 a - T 3 0 s) / (s - a)) ≤ -((T 3 0 r - T 3 0 s) / (s - r))
  linear_combination u+v
lemma pairb {r s x d} (r0 : 0≤ r) (rs : r≤ s) (x0 : 0≤ x) (x2 : x≤2) (d0 : 0< d) (de : d^2=(s-r)^2+2*r*s*x) (pb : ∀ l<5, |Pl l (1-x)|≤1) :
    d*Kf r s (1-x)≤ wf r+wf s+(T 3 0 (r^2)+T 3 0 (s^2))/2-(T 3 0 (r^2)-T 3 0 (s^2))*(s^2-r^2)/2/d^2 := by
  have s0 := r0.trans rs
  --> s0 : 0 ≤ s
  have W {i} (hi : i< sz 2) {r} (h : r ∈ Icc (g3 i) (g3 (i+1))) : wl i≤ wf r ∧ ga (i+1)≤T 3 0 (r^2) := ⟨max_le (add_le_add (Tenc 1 (H.G3.nn hi.le) h).2.1.lo le_rfl) (H.wpos ((H.G3.nn hi.le).trans h.1)).le,H.gan (pow_le_pow_left₀ ((H.G3.nn hi.le).trans h.1) h.2 2)⟩
  have sr := sub_nonneg.2 rs
  --> sr : 0 ≤ s - r
  rcases le_total (69/16) s with k|s1
  --> k : 69 / 16 ≤ s
  · rw [show Kf r s (1-x)=0 by simp [Kf,H.Fout k,Finset.sum_range_succ],H.out k 3 0 (by simp) (by simp)]
    --> ⊢ d * 0 ≤ wf r + wf s + (T 3 0 (r ^ 2) + 0) / 2 - (T 3 0 (r ^ 2) - 0) * (s ^ 2 - r ^ 2) / 2 / d ^ 2
    have w1 := H.wpos r0; have w2 := H.wpos s0
    --> w1 : 0 < wf r;  w2 : 0 < wf s
    have a : T 3 0 (r^2)*r≤ wf r*(s-r) := by
      rcases le_total (69/16) r with k|r1
      --> k : 69 / 16 ≤ r
      · rw [H.out k 3 0 (by simp) (by simp),zero_mul]; /-> ⊢ 0 ≤ wf r * (s - r) -/ positivity
      --> r1 : r ≤ 69 / 16
      obtain ⟨i,hi,h⟩ := H.G3.cov r0 r1
      --> i : ℕ;  hi : i < sz 2;  h : r ∈ Icc (g3 i) (g3 (i + 1))
      exact (mul_le_mul (H.gan (pow_le_pow_left₀ (H.G3.nn hi.le) h.1 2)) h.2 r0 (H.gnn _)).trans ((H.hg i hi).trans (mul_le_mul (W hi h).1 (sub_le_sub k h.2) (sub_nonneg.2 ((H.G3.mono hi le_rfl).trans H.G3.e.le)) w1.le))
    have g := H.gnn (r^2)
    --> g : 0 ≤ T 3 0 (r ^ 2)
    have b : 0≤ wf s*(d^2)+(2*wf r+T 3 0 (r^2))*r*s*x := by positivity
    rw [mul_zero,sub_nonneg,div_le_iff₀ (by positivity)]; rw [de] at b ⊢
    --> b : 0 ≤ wf s * ((s - r) ^ 2 + 2 * r * s * x) + (2 * wf r + T 3 0 (r ^ 2)) * r * s * x
    --> ⊢ … ≤ (wf r + wf s + (T 3 0 (r ^ 2) + 0) / 2) * ((s - r) ^ 2 + 2 * r * s * x)
    linarith [mul_le_mul_of_nonneg_left a sr]
  --> s1 : s ≤ 69 / 16
  obtain ⟨j,hj,hs⟩ := H.G3.cov s0 s1
  --> j : ℕ;  hj : j < sz 2;  hs : s ∈ Icc (g3 j) (g3 (j + 1))
  obtain ⟨i,ij,hr⟩ := cover g3 (H.G3.z.trans_le r0) j (rs.trans hs.2)
  --> i : ℕ;  ij : i < j + 1;  hr : r ∈ Icc (g3 i) (g3 (i + 1))
  obtain ⟨k,hk,hx⟩ := H.Gx.cov x0 x2
  --> k : ℕ;  hk : k < sz 0;  hx : x ∈ Icc (gx k) (gx (k + 1))
  have hi : i< sz 2 := by omega
  have i0 := H.G3.nn hi.le; have j0 := H.G3.nn hj.le; have k0 := H.Gx.nn hk.le
  --> i0 : 0 ≤ g3 i;  j0 : 0 ≤ g3 j;  k0 : 0 ≤ gx k
  have i1 := r0.trans hr.2; have j1 := s0.trans hs.2
  --> i1 : 0 ≤ g3 (i + 1);  j1 : 0 ≤ g3 (j + 1)
  have gij := H.G3.mono (Nat.le_of_lt_succ ij) hj.le
  --> gij : g3 i ≤ g3 j
  have o := H.hp j hj i ij
  --> o : pair i j ≤ 0
  simp only [pair,Nat.cast_one] at o
  have o := allof o hk
  have ⟨r1,r2⟩ := hr; have ⟨s1,s2⟩ := hs; have ⟨x1,x2⟩ := hx
  --> r1 : g3 i ≤ r;  r2 : r ≤ g3 (i + 1);  s1 : g3 j ≤ s;  s2 : s ≤ g3 (j + 1);  x1 : gx k ≤ x
  --> x2 : x ≤ gx (k + 1)
  rw [le_sub_iff_add_le]
  --> ⊢ d * Kf r s (1 - x) + … ≤ wf r + wf s + (T 3 0 (r ^ 2) + T 3 0 (s ^ 2)) / 2
  refine le_trans (add_le_add ?_ ?_) (o.trans (by linarith [(W hi hr).1,(W hi hr).2,(W hj hs).1,(W hj hs).2]))
  --> ⊢ d * Kf r s (1 - x) ≤ √((g3 (j + 1) - g3 i) ^ 2 + 2 * g3 (i + 1) * g3 (j + 1) * gx (k + 1)) * max (∑ x ∈ Finset.range 5, ((∑ n ∈ Finset.range 10, Fc i x n * Fc j x n) * Pc k x + |∑ n ∈ Finset.range 10, Fc i x n * Fc j x n| * Pe k x) + ∑ l ∈ Finset.range 5, ∑ n ∈ Finset.range 10, me (Fc i l n) (Fe i l n) (Fc j l n) (Fe j l n)) 0
  · refine (mul_le_mul_of_nonneg_left (le_max_of_le_left ?_) d0.le).trans (mul_le_mul_of_nonneg_right (le_sqrt_of_sq_le (by rw [de]; gcongr)) (le_max_right _ _))
    --> ⊢ Kf r s (1 - x) ≤ … + …
    rw [← Finset.sum_add_distrib]
    --> ⊢ Kf r s (1 - x) ≤ ∑ x ∈ Finset.range 5, (… + … + ∑ n ∈ Finset.range 10, me (Fc i x n) (Fe i x n) (Fc j x n) (Fe j x n))
    refine Finset.sum_le_sum fun l hl => ?_
    --> l : ℕ;  hl : l ∈ Finset.range 5
    --> ⊢ (∑ n ∈ Finset.range 10, Ff l n r * Ff l n s) * Pl l (1 - x) ≤ (∑ n ∈ Finset.range 10, Fc i l n * Fc j l n) * Pc k l + |∑ n ∈ Finset.range 10, Fc i l n * Fc j l n| * Pe k l + ∑ n ∈ Finset.range 10, me (Fc i l n) (Fe i l n) (Fc j l n) (Fe j l n)
    have e : Enc (∑ n ∈ .range 10, Ff l n r*Ff l n s) (∑ n ∈ .range 10, Fc i l n*Fc j l n) _ := Enc.sum 10 fun n => (Tenc (4+10*l+n) i0 hr).1.mul (Tenc (4+10*l+n) j0 hs).1
    --> e : Enc (∑ n ∈ Finset.range 10, Ff l n r * Ff l n s) (∑ n ∈ Finset.range 10, Fc i l n * Fc j l n) (∑ i_1 ∈ Finset.range 10, me (Tc 1 (4 + 10 * l + i_1) (g3 i) (g3 (i + 1))) (e1 (4 + 10 * l + i_1) (g3 i) (g3 (i + 1))) (Fc j l i_1) (e1 (4 + 10 * l + i_1) (g3 j) (g3 (j + 1))))
    have a := (le_abs_self _).trans ((abs_mul _ _).trans_le ((mul_le_of_le_one_right (abs_nonneg _) (pb l (Finset.mem_range.1 hl))).trans e))
    --> a : (∑ n ∈ Finset.range 10, Ff l n r * Ff l n s - ∑ n ∈ Finset.range 10, Fc i l n * Fc j l n) * Pl l (1 - x) ≤ ∑ i_1 ∈ Finset.range 10, me (Tc 1 (4 + 10 * l + i_1) (g3 i) (g3 (i + 1))) (e1 (4 + 10 * l + i_1) (g3 i) (g3 (i + 1))) (Fc j l i_1) (e1 (4 + 10 * l + i_1) (g3 j) (g3 (j + 1)))
    have b := ((Enc.const (∑ n ∈ .range 10, Fc i l n*Fc j l n)).mul (Penc l hx)).hi
    --> b : (∑ n ∈ Finset.range 10, Fc i l n * Fc j l n) * Pl l (1 - x) ≤ (∑ n ∈ Finset.range 10, Fc i l n * Fc j l n) * Pc k l + me (∑ n ∈ Finset.range 10, Fc i l n * Fc j l n) 0 (Pc k l) (Pe k l)
    rw [me] at b; simp only [Fc,Fe] at a b ⊢; linear_combination a+b
  --> ⊢ … ≤ (gb i - ga j) / (g3 j ^ 2 - (g3 i ^ 2 - 1 / 1073741824)) * (g3 (i + 1) + g3 (j + 1)) ^ 2 / 2 * (g3 (j + 1) - g3 i) ^ 2 / ((g3 (j + 1) - g3 i) ^ 2 + 2 * g3 i * g3 j * gx k)
  have lt : g3 i^2-1/1073741824< g3 j^2 := by linarith [pow_le_pow_left₀ i0 gij 2]
  have c := H.gcv lt (by linarith [pow_le_pow_left₀ i0 r1 2]) (pow_le_pow_left₀ j0 s1 2) (pow_le_pow_left₀ r0 rs 2)
  --> c : T 3 0 (r ^ 2) - T 3 0 (s ^ 2) ≤ (T 3 0 (g3 i ^ 2 - 1 / 1073741824) - T 3 0 (g3 j ^ 2)) / (g3 j ^ 2 - (g3 i ^ 2 - 1 / 1073741824)) * (s ^ 2 - r ^ 2)
  have D0 := div_nonneg (sub_nonneg.2 (H.gan lt.le)) (sub_pos.2 lt).le
  --> D0 : 0 ≤ (T 3 0 (g3 i ^ 2 - 1 / 1073741824) - T 3 0 (g3 j ^ 2)) / (g3 j ^ 2 - (g3 i ^ 2 - 1 / 1073741824))
  unfold gb ga
  --> ⊢ … ≤ (T 3 0 (g3 i ^ 2 - 1 / 1073741824) - T 3 0 (g3 j ^ 2)) / … * (g3 (i + 1) + g3 (j + 1)) ^ 2 / 2 * (g3 (j + 1) - g3 i) ^ 2 / …
  generalize (T 3 0 (g3 i^2-1/1073741824)-T 3 0 (g3 j^2))/(g3 j^2-(g3 i^2-1/1073741824))=D at c D0 ⊢
  --> D : ℝ;  c : T 3 0 (r ^ 2) - T 3 0 (s ^ 2) ≤ D * (s ^ 2 - r ^ 2);  D0 : 0 ≤ D
  --> ⊢ … ≤ D * (g3 (i + 1) + g3 (j + 1)) ^ 2 / 2 * (g3 (j + 1) - g3 i) ^ 2 / …
  have A0 := sub_pos.2 (gij.trans_lt (H.G3.lt j hj))
  --> A0 : 0 < g3 (j + 1) - g3 i
  have sr2 := sub_nonneg.2 (pow_le_pow_left₀ r0 rs 2)
  --> sr2 : 0 ≤ s ^ 2 - r ^ 2
  have t : (s-r)^2/d^2≤(g3 (j+1)-g3 i)^2/((g3 (j+1)-g3 i)^2+2*g3 i*g3 j*gx k) := by
    rw [div_le_div_iff₀ (by positivity) (by positivity),de,mul_add,mul_add]
    --> ⊢ (s - r) ^ 2 * (g3 (j + 1) - g3 i) ^ 2 + (s - r) ^ 2 * (2 * g3 i * g3 j * gx k) ≤ (g3 (j + 1) - g3 i) ^ 2 * (s - r) ^ 2 + (g3 (j + 1) - g3 i) ^ 2 * (2 * r * s * x)
    exact add_le_add (mul_comm _ _).le (by gcongr)
  calc _ ≤ D*(s^2-r^2)*(s^2-r^2)/2/d^2 := by gcongr
    _ = D*(r+s)^2/2*((s-r)^2/d^2) := by ring
    _ ≤ _ := by rw [mul_div_assoc _ ((g3 (j+1)-g3 i)^2)]; /-> ⊢ … ≤ … * ((g3 (j + 1) - g3 i) ^ 2 / …) -/ exact mul_le_mul (by gcongr) t (by positivity) (by positivity)
end FF
end
end
section
open MeasureTheory Set Filter Topology Real Function
noncomputable section
open Numerics
def Xf (y : Space) : Space := T 3 0 (‖y-Rn 0‖^2) • (y-Rn 0)
def hf (y : Space) : ℝ := 3*T 3 0 (‖y-Rn 0‖^2)-6*‖y-Rn 0‖^2*T 2 0 (‖y-Rn 0‖^2)+T 2 1 (‖y-Rn 0‖^2)
lemma ncd : ContDiff ℝ 1 fun y : Space => ‖y-Rn 0‖^2 := (contDiff_id.sub contDiff_const).norm_sq ℝ
lemma Xd (y v) : fderiv ℝ Xf y v=T 3 0 (‖y-Rn 0‖^2) • v+(-6*T 2 0 (‖y-Rn 0‖^2)*inner ℝ (y-Rn 0) v) • (y-Rn 0) := by
  have a := hasFDerivAt_sub_const (𝕜 := ℝ) (x := y) (Rn 0)
  --> a : HasFDerivAt (fun x => x - Rn 0) (ContinuousLinearMap.id ℝ Space) y
  have b : HasFDerivAt Xf _ y := ((T_d 1 0 _).comp_hasFDerivAt y a.norm_sq).fun_smul a
  --> b : HasFDerivAt Xf ((T (1 + 2) 0 ∘ fun x => ‖x - Rn 0‖ ^ 2) y • ContinuousLinearMap.id ℝ Space + ((-(↑1 + 2) * T (1 + 1) 0 (‖y - Rn 0‖ ^ 2)) • 2 • (innerSL ℝ) (y - Rn 0) ∘SL ContinuousLinearMap.id ℝ Space).smulRight (y - Rn 0)) y
  rw [b.fderiv]; simp [inner_sub_left]; /-> ⊢ ((-2 + -1) * T 2 0 (‖y - Rn 0‖ ^ 2) * (2 * (inner ℝ y v - inner ℝ (Rn 0) v))) • (y - Rn 0) = -((6 * T 2 0 (‖y - Rn 0‖ ^ 2) * (inner ℝ y v - inner ℝ (Rn 0) v)) • (y - Rn 0)) -/ module
lemma hd (y v) : fderiv ℝ hf y v=2*(12*‖y-Rn 0‖^2*T 1 0 (‖y-Rn 0‖^2)-15*T 2 0 (‖y-Rn 0‖^2)-2*T 1 1 (‖y-Rn 0‖^2))*inner ℝ (y-Rn 0) v := by
  have a := (hasFDerivAt_sub_const (𝕜 := ℝ) (x := y) (Rn 0)).norm_sq
  --> a : HasFDerivAt (fun x => ‖x - Rn 0‖ ^ 2) (2 • (innerSL ℝ) (y - Rn 0) ∘SL ContinuousLinearMap.id ℝ Space) y
  have c (s) := (((T_d 1 0 s).const_mul 3).sub (((hasDerivAt_id' s).const_mul 6).mul (T_d 0 0 s))).add (T_d 0 1 s)
  --> c : ∀ (s : ℝ), HasDerivAt ((fun y => 3 * T (1 + 2) 0 y) - (fun y => 6 * y) * T (0 + 2) 0 + T (0 + 2) 1) (3 * (-(↑1 + 2) * T (1 + 1) 0 s) - (6 * 1 * T (0 + 2) 0 s + 6 * s * (-(↑0 + 2) * T (0 + 1) 0 s)) + -(↑0 + 2) * T (0 + 1) 1 s) s
  have b := (c _).comp_hasFDerivAt y a
  --> b : HasFDerivAt (((fun y => 3 * T (1 + 2) 0 y) - (fun y => 6 * y) * T (0 + 2) 0 + T (0 + 2) 1) ∘ fun x => ‖x - Rn 0‖ ^ 2) ((3 * (-(↑1 + 2) * T (1 + 1) 0 (‖y - Rn 0‖ ^ 2)) - (6 * 1 * T (0 + 2) 0 (‖y - Rn 0‖ ^ 2) + 6 * ‖y - Rn 0‖ ^ 2 * (-(↑0 + 2) * T (0 + 1) 0 (‖y - Rn 0‖ ^ 2))) + -(↑0 + 2) * T (0 + 1) 1 (‖y - Rn 0‖ ^ 2)) • 2 • (innerSL ℝ) (y - Rn 0) ∘SL ContinuousLinearMap.id ℝ Space) y
  have b : HasFDerivAt hf _ y := b
  --> b : HasFDerivAt hf … y
  rw [b.fderiv]; simp [inner_sub_left]; /-> ⊢ (3 * ((-2 + -1) * T 2 0 (‖y - Rn 0‖ ^ 2)) - (6 * T 2 0 (‖y - Rn 0‖ ^ 2) + -(6 * ‖y - Rn 0‖ ^ 2 * (2 * T 1 0 (‖y - Rn 0‖ ^ 2)))) + -(2 * T 1 1 (‖y - Rn 0‖ ^ 2))) * (2 * (inner ℝ y v - inner ℝ (Rn 0) v)) = … * (inner ℝ y v - inner ℝ (Rn 0) v) -/ ring
def un (z : Space) : Space := ‖z‖⁻¹ • z
lemma un1 {z} (h : z≠0) : ‖un z‖=1 := by simp [un,norm_smul,h]
lemma ee1 (k) : ‖ee k‖=1 := by simp [ee]
lemma ib {x y : Space} (a : ‖x‖=1) (b : ‖y‖=1) : 0≤1-inner ℝ x y ∧ 1-inner ℝ x y≤2 := by
  have := abs_le.1 (abs_real_inner_le_norm x y); rw [a,b] at this; /-> this : -(1 * 1) ≤ inner ℝ x y ∧ inner ℝ x y ≤ 1 * 1 -/ constructor <;> linarith [this.1,this.2]
lemma iun {z} (h : z≠0) (y : Space) : inner ℝ z y=‖z‖*inner ℝ (un z) y := by simp [un,inner_smul_left,h]
def KK (y z : Space) := Kf ‖y‖ ‖z‖ (inner ℝ (un y) (un z))
def UU (y : Space) := Uf ‖y‖ (inner ℝ (un y) (ee 2))
lemma meanf (y : Fin 18 → Space) (h : ∀ i, y i≠0) : ∑ i, (2*UU (y i)+KK (y i) (y i))≤Ms+∑ i, ∑ j, KK (y i) (y j) := by
  have e (l) (hl : l ∈ Finset.range 5) (n) : ∑ i, 2*(mm l n*Ff l n ‖y i‖*Pl l (inner ℝ (un (y i)) (ee 2)))≤ mm l n^2+∑ i, ∑ j, Ff l n ‖y i‖*Ff l n ‖y j‖*Pl l (inner ℝ (un (y i)) (un (y j))) := by
    have := Ppsd (Finset.mem_range.1 hl) (Fin.cons (ee 2) fun i => un (y i)) (Fin.cases (ee1 2) fun i => un1 (h i)) (Fin.cons (-mm l n) fun i => Ff l n ‖y i‖)
    --> this : 0 ≤ ∑ i, ∑ j, Fin.cons (-mm l n) (fun i => Ff l n ‖y i‖) i * Fin.cons (-mm l n) (fun i => Ff l n ‖y i‖) j * Pl l (inner ℝ (Fin.cons (ee 2) (fun i => un (y i)) i) (Fin.cons (ee 2) (fun i => un (y i)) j))
    simp only [Fin.sum_univ_succ (n := 18),Fin.cons_zero,Fin.cons_succ,Finset.sum_add_distrib,real_inner_self_eq_norm_sq,ee1,one_pow,Pl1,real_inner_comm (un _) (ee 2),mul_neg,neg_mul,Finset.sum_neg_distrib,mul_comm (Ff _ _ _) (mm l n)] at this
    --> this : 0 ≤ - -(mm l n * mm l n * 1) + -∑ x, mm l n * Ff l n ‖y x‖ * Pl l (inner ℝ (un (y x)) (ee 2)) + (-∑ x, mm l n * Ff l n ‖y x‖ * Pl l (inner ℝ (un (y x)) (ee 2)) + ∑ x, ∑ x_1, Ff l n ‖y x‖ * Ff l n ‖y x_1‖ * Pl l (inner ℝ (un (y x)) (un (y x_1))))
    rw [← Finset.mul_sum]; /-> ⊢ 2 * ∑ i, mm l n * Ff l n ‖y i‖ * Pl l (inner ℝ (un (y i)) (ee 2)) ≤ … -/ linarith
  have s := Finset.sum_le_sum fun l hl => Finset.sum_le_sum (s := .range 10) fun n _ => e l hl n
  --> s : ∑ i ∈ Finset.range 5, ∑ i_1 ∈ Finset.range 10, ∑ i_2, 2 * (mm i i_1 * Ff i i_1 ‖y i_2‖ * Pl i (inner ℝ (un (y i_2)) (ee 2))) ≤ ∑ i ∈ Finset.range 5, ∑ i_1 ∈ Finset.range 10, (mm i i_1 ^ 2 + ∑ i_2, ∑ j, Ff i i_1 ‖y i_2‖ * Ff i i_1 ‖y j‖ * Pl i (inner ℝ (un (y i_2)) (un (y j))))
  have a (i) : 2*UU (y i)+KK (y i) (y i)=∑ l ∈ .range 5, ∑ n ∈ .range 10, 2*(mm l n*Ff l n ‖y i‖*Pl l (inner ℝ (un (y i)) (ee 2))) := by
    simp only [UU,KK,Uf,Kf,real_inner_self_eq_norm_sq,un1 (h i),one_pow,Pl1,mul_one,← sq,← Finset.mul_sum,← Finset.sum_mul]; /-> ⊢ 2 * (∑ l ∈ Finset.range 5, (∑ n ∈ Finset.range 10, mm l n * Ff l n ‖y i‖) * Pl l (inner ℝ (un (y i)) (ee 2)) - (∑ l ∈ Finset.range 5, ∑ n ∈ Finset.range 10, Ff l n ‖y i‖ ^ 2) / 2) + ∑ l ∈ Finset.range 5, ∑ n ∈ Finset.range 10, Ff l n ‖y i‖ ^ 2 = 2 * ∑ i_1 ∈ Finset.range 5, (∑ i_2 ∈ Finset.range 10, mm i_1 i_2 * Ff i_1 i_2 ‖y i‖) * Pl i_1 (inner ℝ (un (y i)) (ee 2)) -/ ring
  simp only [a]
  --> ⊢ ∑ x, ∑ l ∈ Finset.range 5, ∑ n ∈ Finset.range 10, 2 * (mm l n * Ff l n ‖y x‖ * Pl l (inner ℝ (un (y x)) (ee 2))) ≤ Ms + ∑ i, ∑ j, KK (y i) (y j)
  simpa only [KK,Kf,Ms,Finset.sum_mul,Finset.sum_add_distrib,Finset.sum_comm (s := Finset.range _) (t := (Finset.univ : Finset (Fin 18)))] using s
def OB (z : Space) (u : ℝ) (p : Space →L[ℝ] ℝ) := tf ‖z‖*‖z‖^2*sqn p+(af ‖z‖-tf ‖z‖)*p z^2+bf ‖z‖*u*p z+cfn ‖z‖*u^2
@[fun_prop] lemma tf_c : Continuous tf := by unfold tf fT; /-> ⊢ Continuous fun r => T 3 0 (r ^ 2) + 0.5 * T 2 1 (r ^ 2) + 25e-8 -/ fun_prop
@[fun_prop] lemma af_c : Continuous af := by unfold af fA; /-> ⊢ Continuous fun r => tf r - 6 * r * r * T 2 0 (r ^ 2) -/ fun_prop
@[fun_prop] lemma bf_c : Continuous bf := by unfold bf fB; /-> ⊢ Continuous fun r => r * r * (12 * r * r * T 1 0 (r ^ 2) - 15 * T 2 0 (r ^ 2) - 2 * T 1 1 (r ^ 2)) -/ fun_prop
@[fun_prop] lemma cf_c : Continuous cfn := by unfold cfn fC; /-> ⊢ Continuous fun r => r * (r * (T 1 2 (r ^ 2) + mu) - 3 * (T 3 0 (r ^ 2) + T 2 1 (r ^ 2))) - 1 -/ fun_prop
def ob (y : Space) := T 1 3 (‖y-Rn 0‖^2)
lemma R1 : Rn 1=Rn 0+(4.376:ℝ) • ee 2 := by ext k; fin_cases k <;> simp [Rn,ee]; /-> ⊢ -2.202 = -6.578 + 4.376 -/ norm_num
lemma R2 : Rn 2=Rn 0+(9.373:ℝ) • ee 2 := by ext k; fin_cases k <;> simp [Rn,ee]; norm_num
lemma csR {F : Type} [Zero F] {f : Space → F} (h : ∀ y, 69/16≤‖y-Rn 0‖ → f y=0) : HasCompactSupport f := .intro (isCompact_closedBall (Rn 0) (69/16)) fun y k => h y (le_of_not_ge (by rwa [mem_closedBall_iff_norm] at k))
namespace FF
variable (H : FF)
include H
lemma pairv {y z : Space} (a : y≠0) (b : z≠0) (n : y≠z) : KK y z≤ wf ‖y‖*‖y-z‖⁻¹+wf ‖z‖*‖z-y‖⁻¹+cd (y-z) (T 3 0 (‖y‖^2) • y-T 3 0 (‖z‖^2) • z) := by
  wlog l : ‖y‖≤‖z‖ generalizing y z
  --> this : ∀ {y z : Space}, y ≠ 0 → z ≠ 0 → y ≠ z → ‖y‖ ≤ ‖z‖ → KK y z ≤ wf ‖y‖ * ‖y - z‖⁻¹ + wf ‖z‖ * ‖z - y‖⁻¹ + cd (y - z) (T 3 0 (‖y‖ ^ 2) • y - T 3 0 (‖z‖ ^ 2) • z)
  --> l : ¬‖y‖ ≤ ‖z‖
  · have t := this b a n.symm (le_of_not_ge l)
    --> t : KK z y ≤ wf ‖z‖ * ‖z - y‖⁻¹ + wf ‖y‖ * ‖y - z‖⁻¹ + cd (z - y) (T 3 0 (‖z‖ ^ 2) • z - T 3 0 (‖y‖ ^ 2) • y)
    rw [show KK z y=KK y z by simp only [KK,Kf,mul_comm,real_inner_comm],cd,← inner_neg_neg,neg_sub,neg_sub] at t
    --> t : KK y z ≤ … + inner ℝ (y - z) (T 3 0 (‖y‖ ^ 2) • y - T 3 0 (‖z‖ ^ 2) • z) / ‖z - y‖ ^ 3
    rw [cd]; rw [norm_sub_rev z y] at t ⊢; /-> t : KK y z ≤ wf ‖z‖ * ‖y - z‖⁻¹ + wf ‖y‖ * ‖y - z‖⁻¹ + … / ‖y - z‖ ^ 3  ⊢ KK y z ≤ wf ‖y‖ * ‖y - z‖⁻¹ + wf ‖z‖ * ‖y - z‖⁻¹ + inner ℝ (y - z) … / ‖y - z‖ ^ 3 -/ linarith
  --> l : ‖y‖ ≤ ‖z‖
  have d := norm_pos_iff.2 (sub_ne_zero.2 n)
  --> d : 0 < ‖y - z‖
  have e := norm_sub_sq_real y z
  --> e : ‖y - z‖ ^ 2 = ‖y‖ ^ 2 - 2 * inner ℝ y z + ‖z‖ ^ 2
  have i := ib (un1 a) (un1 b)
  --> i : 0 ≤ 1 - inner ℝ (un y) (un z) ∧ 1 - inner ℝ (un y) (un z) ≤ 2
  have p := H.pairb (norm_nonneg y) l i.1 i.2 d (by rw [e,iun a,real_inner_comm,iun b,real_inner_comm]; ring) (fun l h => by simpa using Plb h (un1 a) (un1 b))
  --> p : ‖y - z‖ * Kf ‖y‖ ‖z‖ (1 - (1 - inner ℝ (un y) (un z))) ≤ wf ‖y‖ + wf ‖z‖ + (T 3 0 (‖y‖ ^ 2) + T 3 0 (‖z‖ ^ 2)) / 2 - (T 3 0 (‖y‖ ^ 2) - T 3 0 (‖z‖ ^ 2)) * (‖z‖ ^ 2 - ‖y‖ ^ 2) / 2 / ‖y - z‖ ^ 2
  rw [sub_sub_cancel] at p
  --> p : ‖y - z‖ * Kf ‖y‖ ‖z‖ (inner ℝ (un y) (un z)) ≤ …
  refine le_of_mul_le_mul_left (p.trans_eq ?_) d
  --> ⊢ wf ‖y‖ + wf ‖z‖ + (T 3 0 (‖y‖ ^ 2) + T 3 0 (‖z‖ ^ 2)) / 2 - (T 3 0 (‖y‖ ^ 2) - T 3 0 (‖z‖ ^ 2)) * (‖z‖ ^ 2 - ‖y‖ ^ 2) / 2 / ‖y - z‖ ^ 2 = ‖y - z‖ * (… + …)
  simp only [cd,norm_sub_rev z y,inner_sub_left,inner_sub_right,inner_smul_right,real_inner_self_eq_norm_sq,real_inner_comm y z]
  --> ⊢ … = ‖y - z‖ * (wf ‖y‖ * ‖y - z‖⁻¹ + wf ‖z‖ * ‖y - z‖⁻¹ + (T 3 0 (‖y‖ ^ 2) * (‖y‖ ^ 2 - inner ℝ y z) - T 3 0 (‖z‖ ^ 2) * (inner ℝ y z - ‖z‖ ^ 2)) / ‖y - z‖ ^ 3)
  rw [show inner ℝ y z=(‖y‖^2+‖z‖^2-‖y-z‖^2)/2 by linarith]; field_simp; /-> ⊢ ((wf ‖y‖ + wf ‖z‖) * 2 + (T 3 0 (‖y‖ ^ 2) + T 3 0 (‖z‖ ^ 2))) * ‖y - z‖ ^ 2 - … = (wf ‖y‖ + wf ‖z‖) * 2 * ‖y - z‖ ^ 2 + (T 3 0 (‖y‖ ^ 2) * (‖y‖ ^ 2 * 2 - (‖y‖ ^ 2 + ‖z‖ ^ 2 - ‖y - z‖ ^ 2)) - T 3 0 (‖z‖ ^ 2) * (‖y‖ ^ 2 + ‖z‖ ^ 2 - ‖y - z‖ ^ 2 - ‖z‖ ^ 2 * 2)) -/ ring
lemma one {y : Space} (h : y≠Rn 0) (u p) : OB (y-Rn 0) u p/‖y-Rn 0‖^2+1/‖y-Rn 0‖^2*u^2+0.000001*(sqn p/4+(361-vv y)*u^2)≤
    wf ‖y-Rn 0‖*(sqn p/2-vv y*u^2)+(∑ k, p (ee k)*(fderiv ℝ hf y (ee k)*u/2+p (fderiv ℝ Xf y (ee k))))+(UU (y-Rn 0)+mu+0.000361-∑ a, Zn a*cd (y-Rn a) (Xf y))*u^2 := by
  have h := sub_ne_zero.2 h
  --> h : y - Rn 0 ≠ 0
  simp only [Xd,hd,vv,Fin.sum_univ_three,R1,R2,← sub_sub,Xf]
  generalize y-Rn 0=z at *
  --> z : Space;  h : z ≠ 0  ⊢ (long)
  have r := norm_pos_iff.2 h
  --> r : 0 < ‖z‖  ⊢ (long)
  have i := ib (un1 h) (ee1 2)
  --> i : 0 ≤ 1 - inner ℝ (un z) (ee 2) ∧ 1 - inner ℝ (un z) (ee 2) ≤ 2  ⊢ (long)
  have P := H.potb r.le i.1 i.2
  --> P : T 1 2 (‖z‖ ^ 2) + 5 * Vf 4.376 ‖z‖ (1 - inner ℝ (un z) (ee 2)) + 11 * Vf 9.373 ‖z‖ (1 - inner ℝ (un z) (ee 2)) ≤ Uf ‖z‖ (1 - (1 - inner ℝ (un z) (ee 2)))
  --> ⊢ (long)
  have V (a : ℝ) : Vf a ‖z‖ (1-inner ℝ (un z) (ee 2))=T 2 1 (‖z‖^2)*‖z-a • ee 2‖⁻¹+cd (z-a • ee 2) (T 3 0 (‖z‖^2) • z) := by
    have : fD a ‖z‖ (1-inner ℝ (un z) (ee 2))=‖z-a • ee 2‖^2 := by
      simp [norm_sub_sq_real,inner_smul_right,iun h,norm_smul,ee1,fD]; /-> ⊢ (a - ‖z‖) * (a - ‖z‖) + 2 * a * ‖z‖ * (1 - inner ℝ (un z) (ee 2)) = ‖z‖ ^ 2 - 2 * (‖z‖ * (a * inner ℝ (un z) (ee 2))) + a ^ 2 -/ ring
    simp only [Vf,this,sqrt_sq (norm_nonneg _),fV,cd,inner_sub_left,inner_smul_right,real_inner_smul_left,real_inner_self_eq_norm_sq,real_inner_comm z (ee 2),iun h (ee 2)]; /-> ⊢ 1 / ‖z - a • ee 2‖ * (T 2 1 (‖z‖ ^ 2) + T 3 0 (‖z‖ ^ 2) * ‖z‖ * (‖z‖ - a + a * (1 - inner ℝ (un z) (ee 2))) * (1 / ‖z - a • ee 2‖) * (1 / ‖z - a • ee 2‖)) = T 2 1 (‖z‖ ^ 2) * ‖z - a • ee 2‖⁻¹ + T 3 0 (‖z‖ ^ 2) * (‖z‖ ^ 2 - a * (‖z‖ * inner ℝ (un z) (ee 2))) / ‖z - a • ee 2‖ ^ 3 -/ ring
  rw [V,V,sub_sub_cancel] at P
  --> P : T 1 2 (‖z‖ ^ 2) + 5 * (T 2 1 (‖z‖ ^ 2) * ‖z - 4.376 • ee 2‖⁻¹ + cd (z - 4.376 • ee 2) (T 3 0 (‖z‖ ^ 2) • z)) + 11 * (T 2 1 (‖z‖ ^ 2) * ‖z - 9.373 • ee 2‖⁻¹ + cd (z - 9.373 • ee 2) (T 3 0 (‖z‖ ^ 2) • z)) ≤ Uf ‖z‖ (inner ℝ (un z) (ee 2))
  --> ⊢ (long)
  have P := mul_le_mul_of_nonneg_right P (sq_nonneg u)
  --> P : (… + …) * u ^ 2 ≤ Uf ‖z‖ (inner ℝ (un z) (ee 2)) * u ^ 2  ⊢ (long)
  rw [← sub_nonneg] at P ⊢
  --> P : 0 ≤ … - (T 1 2 (‖z‖ ^ 2) + 5 * (T 2 1 (‖z‖ ^ 2) * ‖z - 4.376 • ee 2‖⁻¹ + cd (z - 4.376 • ee 2) (T 3 0 (‖z‖ ^ 2) • z)) + 11 * (T 2 1 (‖z‖ ^ 2) * ‖z - 9.373 • ee 2‖⁻¹ + cd (z - 9.373 • ee 2) (T 3 0 (‖z‖ ^ 2) • z))) * u ^ 2
  --> ⊢ (long)
  refine P.trans_eq ?_
  have e (k) : inner ℝ z (ee k)=z k := by simp [ee,EuclideanSpace.inner_single_right]
  have c (g : ℝ) : cd z (g • z)=g*‖z‖^2/‖z‖^3 := by simp [cd,inner_smul_right]
  simp only [e,c,OB,tf,af,bf,cfn,fT,fA,fB,fC,wf,UU,map_add,map_smul,smul_eq_mul,sqn,Fin.sum_univ_three,p3 p z,Zn,Matrix.cons_val]
  generalize ‖z-(4.376:ℝ) • ee 2‖⁻¹=d1; generalize ‖z-(9.373:ℝ) • ee 2‖⁻¹=d2
  --> d1 d2 : ℝ  ⊢ (long)
  field_simp; ring
lemma oneI {u : Space → ℝ} (h : Test u) : 0≤∫ y, OB (y-Rn 0) (u y) (fderiv ℝ u y)/‖y-Rn 0‖^2+ob y*(∫ z, ob z*u z)*u y/(4*π) := by
  have R := radial tf_c af_c bf_c cf_c (f := fun r => T 1 3 (r^2)) (by fun_prop) H.G1 zz (fun i a r b => (H.cell a b).2) (fun r k => by
    --> r : ℝ;  k : 69 / 16 ≤ r  ⊢ 0 ≤ tf r ∧ af r = tf r ∧ bf r = 0 ∧ 0 ≤ cfn r ∧ T 1 3 (r ^ 2) = 0
    have := H.hm
    --> this : 1 ≤ mu * (69 / 16) ^ 2
    have m : 0≤ mu := by linarith
    norm_num [tf,af,bf,cfn,fT,fA,fB,fC,H.out k]
    --> ⊢ 1 ≤ r * (r * mu)
    linear_combination this+mu*pow_le_pow_left₀ (by norm_num) k 2) H.hz.1 (fun m y => by linarith [q2 (by linarith [H.hz.2.1]) H.hz.2.2 m y]) (h.sh (Rn 0))
  --> R : 0 ≤ (∫ (x : Space), (tf ‖x‖ * ‖x‖ ^ 2 * sqn (fderiv ℝ (fun y => u (y + Rn 0)) x) + (af ‖x‖ - tf ‖x‖) * (fderiv ℝ (fun y => u (y + Rn 0)) x) x ^ 2 + bf ‖x‖ * u (x + Rn 0) * (fderiv ℝ (fun y => u (y + Rn 0)) x) x + cfn ‖x‖ * u (x + Rn 0) ^ 2) / ‖x‖ ^ 2) + (∫ (x : Space), T 1 3 (‖x‖ ^ 2) * u (x + Rn 0)) ^ 2 / (4 * π)
  rw [← integral_add_right_eq_self _ (Rn 0),← integral_add_right_eq_self (fun z => ob z*u z) (Rn 0)]
  --> ⊢ 0 ≤ ∫ (x : Space), OB (x + Rn 0 - Rn 0) (u (x + Rn 0)) (fderiv ℝ u (x + Rn 0)) / ‖x + Rn 0 - Rn 0‖ ^ 2 + (ob (x + Rn 0) * ∫ (x : Space), ob (x + Rn 0) * u (x + Rn 0) ∂volume) * u (x + Rn 0) / (4 * π) ∂volume
  simp only [ob,add_sub_cancel_right,← fderiv_comp_add_right (f := u) (Rn 0)]
  --> ⊢ 0 ≤ ∫ (x : Space), OB x (u (x + Rn 0)) (fderiv ℝ (fun x => u (x + Rn 0)) x) / ‖x‖ ^ 2 + (T 1 3 (‖x‖ ^ 2) * ∫ (x : Space), T 1 3 (‖x‖ ^ 2) * u (x + Rn 0) ∂volume) * u (x + Rn 0) / (4 * π) ∂volume
  have t := h.sh (Rn 0); have := h.c; have := t.c'
  --> t : Test fun y => u (y + Rn 0);  this✝ : Continuous u
  --> this : Continuous (fderiv ℝ fun y => u (y + Rn 0))
  rw [integral_add (int2 (by unfold OB; fun_prop) (t.cs (by simp +contextual [OB]))) (t.int (by fun_prop) (by simp +contextual))]
  --> ⊢ 0 ≤ (∫ (a : Space), OB a (u (a + Rn 0)) (fderiv ℝ (fun x => u (x + Rn 0)) a) / ‖a‖ ^ 2) + ∫ (a : Space), (T 1 3 (‖a‖ ^ 2) * …) * u (a + Rn 0) / (4 * π)
  simp only [mul_right_comm _ (∫ _, _),integral_div,integral_mul_const]; rw [← sq]; /-> ⊢ 0 ≤ … + (∫ (a : Space), T 1 3 (‖a‖ ^ 2) * u (a + Rn 0)) ^ 2 / (4 * π) -/ exact R
lemma obn : ∫ y, ob y^2≤4*π*Ls := by
  rw [← integral_add_right_eq_self _ (Rn 0),integral_congr_ae (g := fun x => (‖x‖*T 1 3 (‖x‖^2))^2/‖x‖^2) ((ane 0).mono fun x hx => by simp [ob,mul_pow,hx]),polA (R := 69/16) (by fun_prop) (by norm_num) (fun x k => by simp [H.out k]),H.G1.sum (by fun_prop),Ls]
  --> ⊢ (4 * π * ∑ i ∈ Finset.range (sz 1), ∫ (r : ℝ) in g1 i..g1 (i + 1), Av fun o => (‖r • ↑o‖ * T 1 3 (‖r • ↑o‖ ^ 2)) ^ 2) ≤ 4 * π * ∑ i ∈ Finset.range (sz 1), (g1 (i + 1) - g1 i) * (g1 (i + 1) * (|Tc 1 3 (g1 i) (g1 (i + 1))| + e1 3 (g1 i) (g1 (i + 1)))) ^ 2
  gcongr with i hi
  --> i : ℕ;  hi : i ∈ Finset.range (sz 1)  ⊢ (∫ (r : ℝ) in g1 i..g1 (i + 1), …) ≤ …
  rw [Finset.mem_range] at hi
  --> hi : i < sz 1
  rw [← smul_eq_mul (g1 (i+1)-g1 i),← intervalIntegral.integral_const]
  --> ⊢ … ≤ ∫ (x : ℝ) in g1 i..g1 (i + 1), …
  refine intervalIntegral.integral_mono_on (H.G1.lt i hi).le (by ii) (by ii) fun r h => ?_
  --> r : ℝ;  h : r ∈ Icc (g1 i) (g1 (i + 1))
  --> ⊢ (Av fun o => (‖r • ↑o‖ * T 1 3 (‖r • ↑o‖ ^ 2)) ^ 2) ≤ (g1 (i + 1) * (|Tc 1 3 (g1 i) (g1 (i + 1))| + e1 3 (g1 i) (g1 (i + 1)))) ^ 2
  have r0 := (H.G1.nn hi.le).trans h.1
  --> r0 : 0 ≤ r
  simp only [nro r0,Av_const,mul_pow]
  --> ⊢ r ^ 2 * T 1 3 (r ^ 2) ^ 2 ≤ g1 (i + 1) ^ 2 * (|Tc 1 3 (g1 i) (g1 (i + 1))| + e1 3 (g1 i) (g1 (i + 1))) ^ 2
  exact mul_le_mul (pow_le_pow_left₀ r0 h.2 2) (Tenc 3 (H.G1.nn hi.le) h).1.sq (sq_nonneg _) (sq_nonneg _)
lemma many {x : Cfg} (g : Good x) : ∑ i, UU (x i-Rn 0)≤Ms/2+(∑ i, wf ‖x i-Rn 0‖*∑ j, ‖x i-x j‖⁻¹)+(∑ i, ∑ j, cd (x i-x j) (Xf (x i)-Xf (x j)))/2 := by
  have n (i) := sub_ne_zero.2 ((g i).1 0)
  --> n : ∀ (i : Fin 18), x i - Rn 0 ≠ 0
  have m := meanf _ n
  --> m : ∑ i, (2 * UU (x i - Rn 0) + KK (x i - Rn 0) (x i - Rn 0)) ≤ Ms + ∑ i, ∑ j, KK (x i - Rn 0) (x j - Rn 0)
  have p (i j) : KK (x i-Rn 0) (x j-Rn 0)≤ wf ‖x i-Rn 0‖*‖x i-x j‖⁻¹+wf ‖x j-Rn 0‖*‖x j-x i‖⁻¹+cd (x i-x j) (Xf (x i)-Xf (x j))+if j=i then KK (x i-Rn 0) (x i-Rn 0) else 0 := by
    by_cases e : j=i
    --> e : j = i
    · simp [e,cd]
    --> e : ¬j = i
    simpa [e,Xf] using H.pairv (n i) (n j) (by simpa using (g i).2 j e)
  have s := Finset.sum_le_sum (s := .univ) fun i _ => Finset.sum_le_sum (s := .univ) fun j _ => p i j
  --> s : ∑ i, ∑ i_1, KK (x i - Rn 0) (x i_1 - Rn 0) ≤ ∑ i, ∑ i_1, (wf ‖x i - Rn 0‖ * ‖x i - x i_1‖⁻¹ + wf ‖x i_1 - Rn 0‖ * ‖x i_1 - x i‖⁻¹ + cd (x i - x i_1) (Xf (x i) - Xf (x i_1)) + if i_1 = i then KK (x i - Rn 0) (x i - Rn 0) else 0)
  have c := Finset.sum_comm (s := .univ) (t := .univ) (f := fun i j => wf ‖x j-Rn 0‖*‖x j-x i‖⁻¹)
  --> c : ∑ x_1, ∑ y, wf ‖x y - Rn 0‖ * ‖x y - x x_1‖⁻¹ = ∑ y, ∑ x_1, wf ‖x y - Rn 0‖ * ‖x y - x x_1‖⁻¹
  simp only [Finset.sum_add_distrib,← Finset.mul_sum,Finset.sum_ite_eq',Finset.mem_univ,if_true] at s m c
  --> s : … ≤ ∑ x_1, wf ‖x x_1 - Rn 0‖ * ∑ i, ‖x x_1 - x i‖⁻¹ + ∑ x_1, ∑ x_2, wf ‖x x_2 - Rn 0‖ * ‖x x_2 - x x_1‖⁻¹ + ∑ x_1, ∑ x_2, cd (x x_1 - x x_2) (Xf (x x_1) - Xf (x x_2)) + ∑ x_1, KK (x x_1 - Rn 0) (x x_1 - Rn 0)
  --> m : 2 * ∑ i, UU (x i - Rn 0) + ∑ x_1, KK (x x_1 - Rn 0) (x x_1 - Rn 0) ≤ …
  --> c : ∑ x_1, ∑ y, wf ‖x y - Rn 0‖ * ‖x y - x x_1‖⁻¹ = ∑ x_1, wf ‖x x_1 - Rn 0‖ * ∑ i, ‖x x_1 - x i‖⁻¹
  linarith
theorem final {b} (hb : 18*(mu+0.000361)+Ms/2+2*Ls< b) : Claim 0 ∧ ¬Claim b := by
  obtain ⟨L,l1,l2⟩ := exists_between (show Ls<(b-18*(mu+0.000361)-Ms/2)/2 by linarith)
  --> L : ℝ;  l1 : Ls < L;  l2 : L < (b - 18 * (mu + 361e-6) - Ms / 2) / 2
  have c (p f) := (T_cd p f).comp ncd
  --> c : ∀ (p f : ℕ), ContDiff ℝ 1 (T (p + 2) f ∘ fun y => ‖y - Rn 0‖ ^ 2)
  refine concl (X := Xf) (h := hf) ((c 1 0).smul (contDiff_id.sub contDiff_const)) (csR fun y k => by simp [Xf,H.out k]) (fun a => ?_) ⟨((contDiff_const.mul (c 1 0)).sub ((contDiff_const.mul ncd).mul (c 0 0))).add (c 0 1),csR fun y k => by simp [hf,H.out k]⟩ (B := 18*(mu+0.000361)+Ms/2+2*L) (C := 0.000018) (by linarith) (by norm_num) fun ψ s => ?_
  --> a : Fin 3  ⊢ Xf (Rn a) = 0
  · obtain rfl|rfl|rfl : a=0 ∨ a=1 ∨ a=2 := by omega
    --> ⊢ Xf (Rn 0) = 0
    · simp [Xf]
    --> ⊢ Xf (Rn 1) = 0
    all_goals rw [Xf,H.out _ 3 0 (by simp) (by simp),zero_smul]; norm_num [R1,R2,norm_smul,ee1]
  --> ψ : (Fin 18 → Space) → ℝ;  s : Mo.IsState ψ
  --> ⊢ ∃ G, Ge G (mean AA ψ - (18 * (mu + 361e-6) + Ms / 2 + 2 * L)) ∧ ∀ᵐ (x : Cfg), G x ≤ QQ Xf hf x (ψ x) (fderiv ℝ ψ x) + 18e-6 * en ψ x
  have t := stT s; have := t.c; have := t.c'
  --> t : Test ψ;  this✝ : Continuous ψ;  this : Continuous (fderiv ℝ ψ)
  have ol := H.obn.trans_lt (mul_lt_mul_of_pos_left l1 (by positivity))
  --> ol : ∫ (y : Space), ob y ^ 2 < 4 * π * L
  obtain ⟨p1,p2⟩ := pauli (f := ob) (by unfold ob; fun_prop) (csR fun y k => by simp [ob,H.out k]) ((integral_nonneg fun _ => sq_nonneg _).trans_lt ol) ol.le t s.2.2.1
  --> p1 : ∀ (i : Fin 18), Integrable (fun x => Pj ob ψ i x * ψ x) volume
  --> p2 : ∫ (x : Cfg), ∑ i, Pj ob ψ i x * ψ x ≤ 2 * (4 * π * L) * ∫ (x : Fin 18 → Space), ψ x ^ 2
  have li (i) := liC liS i (continuous_const (y := Rn 0))
  --> li : ∀ (i : Fin 18), LocallyIntegrable (fun x => (‖x i - Rn 0‖ ^ 2)⁻¹) volume
  have G1 (i) : Ge (fun x => OB (x i-Rn 0) (ψ x) (Di (fderiv ℝ ψ x) i)/‖x i-Rn 0‖^2+Pj ob ψ i x*ψ x/(4*π)) 0 := by
    refine .sl i (Integrable.add ((li i).integrable_smul_left_of_hasCompactSupport (g := fun x => OB (x i-Rn 0) (ψ x) (Di (fderiv ℝ ψ x) i)) (by unfold OB; fun_prop) (t.cs (by simp +contextual [OB]))) ((p1 i).div_const _)) fun x => ?_
    --> x : Fin 18 → Space
    --> ⊢ 0 ≤ ∫ (y : Space), OB (update x i y i - Rn 0) (ψ (update x i y)) (Di (fderiv ℝ ψ (update x i y)) i) / ‖update x i y i - Rn 0‖ ^ 2 + Pj ob ψ i (update x i y) * ψ (update x i y) / (4 * π)
    simpa only [t.sd,Pj,update_self,update_idem] using H.oneI (t.sl x i)
  have G2 := removal t s.2.2.1 (w := fun y => wf ‖y-Rn 0‖) ((c 0 1).add contDiff_const) fun y => H.wpos (norm_nonneg _)
  --> G2 : ∀ (i : Fin 18), Ge (fun x => wf ‖x i - Rn 0‖ * rest i ψ x) 0
  have iA : Integrable fun x => AA x*ψ x^2 := t.li (locallyIntegrable_finset_sum _ fun i _ => by simpa using li i)
  have G := (((Ge.sum .univ fun i _ => by simpa only [mul_zero,add_zero] using ((G1 i).add (G2 i)).add ((t.coul i).mul (c := 0.000001) (by norm_num)) : Ge (fun x => ∑ i, (OB (x i-Rn 0) (ψ x) (Di (fderiv ℝ ψ x) i)/‖x i-Rn 0‖^2+Pj ob ψ i x*ψ x/(4*π)+wf ‖x i-Rn 0‖*rest i ψ x+0.000001*(sqn (Di (fderiv ℝ ψ x) i)/4+(361-vv (x i))*ψ x^2))) 0).add (.of iA 1)).add (.of (integrable_finset_sum .univ fun i _ => p1 i) (-1/(4*π)))).add (.of t.i2 (-18*(mu+0.000361)-Ms/2))
  refine ⟨_,⟨G.1,le_trans ?_ G.2⟩,good.mono fun x g => ?_⟩
  --> ⊢ mean AA ψ - … ≤ ((0 + 1 * ∫ (x : Cfg), AA x * ψ x ^ 2) + -1 / (4 * π) * ∫ (x : Cfg), ∑ i, Pj ob ψ i x * ψ x) + (-18 * (mu + 361e-6) - Ms / 2) * ∫ (x : Cfg), ψ x ^ 2
  · rw [s.2.2.2] at p2 ⊢
    --> p2 : ∫ (x : Cfg), ∑ i, Pj ob ψ i x * ψ x ≤ 2 * (4 * π * L) * 1
    --> ⊢ … ≤ … + (-18 * (mu + 361e-6) - Ms / 2) * 1
    have : (∫ x, ∑ i, Pj ob ψ i x*ψ x)/(4*π)≤2*L := by rw [div_le_iff₀ (by positivity)]; /-> ⊢ ∫ (x : Cfg), ∑ i, Pj ob ψ i x * ψ x ≤ 2 * L * (4 * π) -/ linarith
    rw [mean]; /-> ⊢ (∫ (x : Fin 18 → Space), AA x * ψ x ^ 2) - … ≤ … -/ linear_combination this
  --> x : Cfg;  g : Good x
  --> ⊢ ∑ i, (OB (x i - Rn 0) (ψ x) (Di (fderiv ℝ ψ x) i) / ‖x i - Rn 0‖ ^ 2 + Pj ob ψ i x * ψ x / (4 * π) + wf ‖x i - Rn 0‖ * rest i ψ x + 1e-6 * (sqn (Di (fderiv ℝ ψ x) i) / 4 + (361 - vv (x i)) * ψ x ^ 2)) + 1 * (AA x * ψ x ^ 2) + -1 / (4 * π) * ∑ i, Pj ob ψ i x * ψ x + (-18 * (mu + 361e-6) - Ms / 2) * ψ x ^ 2 ≤ …
  have dv (y) : hf y-∑ k, fderiv ℝ Xf y (ee k) k=wf ‖y-Rn 0‖-0.000001 := by
    simp only [Xd,hf,wf]; generalize y-Rn 0=z
    --> z : Space
    --> ⊢ 3 * T 3 0 (‖z‖ ^ 2) - 6 * ‖z‖ ^ 2 * T 2 0 (‖z‖ ^ 2) + T 2 1 (‖z‖ ^ 2) - ∑ x, (T 3 0 (‖z‖ ^ 2) • ee x + (-6 * T 2 0 (‖z‖ ^ 2) * inner ℝ z (ee x)) • z).ofLp x = T 2 1 (‖z‖ ^ 2) + 1e-6 - 1e-6
    simp [Fin.sum_univ_three,i3,ee,n3]; ring
  have r (i) : wf ‖x i-Rn 0‖*rest i ψ x+wf ‖x i-Rn 0‖*(sqn (Di (fderiv ℝ ψ x) i)/2-vv (x i)*ψ x^2)+(wf ‖x i-Rn 0‖*∑ j, ‖x i-x j‖⁻¹)*ψ x^2=wf ‖x i-Rn 0‖*en ψ x := by
    simp only [rest,Vr,en,Ki,Fin.sum_univ_succAbove _ i]; /-> ⊢ wf ‖x i - Rn 0‖ * ((∑ a, sqn (Di (fderiv ℝ ψ x) (i.succAbove a))) / 2 + (Vt x + vv (x i) - (‖x i - x i‖⁻¹ + ∑ i_1, ‖x i - x (i.succAbove i_1)‖⁻¹)) * ψ x ^ 2) + … + wf ‖x i - Rn 0‖ * (‖x i - x i‖⁻¹ + ∑ i_1, ‖x i - x (i.succAbove i_1)‖⁻¹) * ψ x ^ 2 = wf ‖x i - Rn 0‖ * ((sqn (Di (fderiv ℝ ψ x) i) + ∑ a, sqn (Di (fderiv ℝ ψ x) (i.succAbove a))) / 2 + Vt x * ψ x ^ 2) -/ ring
  have a := Finset.sum_le_sum (s := .univ) fun i _ => add_le_add (H.one ((g i).1 0) (ψ x) (Di (fderiv ℝ ψ x) i)) (r i).le
  simp only [QQ,dv,AA]
  --> ⊢ … + 1 * ((∑ i, 1 / ‖x i - Rn 0‖ ^ 2) * ψ x ^ 2) + … + … ≤ (∑ x_1, (wf ‖x x_1 - Rn 0‖ - 1e-6)) * (Ki (fderiv ℝ ψ x) / 2 + Vt x * ψ x ^ 2) + ∑ i, ∑ k, (Di (fderiv ℝ ψ x) i) (ee k) * ((fderiv ℝ hf (x i)) (ee k) * ψ x / 2 + (Di (fderiv ℝ ψ x) i) ((fderiv ℝ Xf (x i)) (ee k))) + ((∑ i, ∑ j, cd (x i - x j) (Xf (x i) - Xf (x j))) / 2 - ∑ i, ∑ a, Zn a * cd (x i - Rn a) (Xf (x i))) * ψ x ^ 2 + 18e-6 * en ψ x
  simp only [Finset.sum_add_distrib,Finset.sum_sub_distrib,← Finset.sum_mul,← Finset.sum_div,Finset.sum_const,Finset.card_univ,Fintype.card_fin,nsmul_eq_mul,en,Nat.cast_ofNat] at a ⊢
  --> ⊢ ∑ x_1, OB (x x_1 - Rn 0) (ψ x) (Di (fderiv ℝ ψ x) x_1) / ‖x x_1 - Rn 0‖ ^ 2 + (∑ i, Pj ob ψ i x) * ψ x / (4 * π) + ∑ x_1, wf ‖x x_1 - Rn 0‖ * rest x_1 ψ x + ∑ x_1, 1e-6 * (sqn (Di (fderiv ℝ ψ x) x_1) / 4 + (361 - vv (x x_1)) * ψ x ^ 2) + … + -1 / (4 * π) * ((∑ i, Pj ob ψ i x) * ψ x) + … ≤ (∑ x_1, wf ‖x x_1 - Rn 0‖ - 18 * 1e-6) * … + … + … + 18e-6 * (Ki (fderiv ℝ ψ x) / 2 + Vt x * ψ x ^ 2)
  linear_combination a+ψ x^2*H.many g
end FF
theorem main : Facts → Claim (0) ∧ ¬Claim (51.76228) := by
  rintro ⟨a,b,c,d,e,f,g,h,i,j,k,l,m,-⟩
  --> a : gx 0 = 0 ∧ gx (sz 0) = 2 ∧ ∀ i < sz 0, gx i < gx (i + 1)
  --> b : g1 0 = 0 ∧ g1 (sz 1) = 69 / 16 ∧ ∀ i < sz 1, g1 i < g1 (i + 1)
  --> c : g3 0 = 0 ∧ g3 (sz 2) = 69 / 16 ∧ ∀ i < sz 2, g3 i < g3 (i + 1)
  --> d : g2 0 = 0 ∧ g2 (sz 3) = 69 / 16 ∧ ∀ i < sz 3, g2 i < g2 (i + 1)
  --> e : ∀ f < 54, ∀ k < nk f, kn f k ≤ (69 / 16) ^ 2;  f : ∀ k < nk 0, 0 ≤ co 0 k
  --> g : 1 ≤ mu * (69 / 16) ^ 2
  --> h : 0 ≤ zz 0 (sz 1) ∧ 0 < zz 1 (sz 1) ∧ (69 / 16 * zz 2 (sz 1)) ^ 2 ≤ 69 / 16 * zz 1 (sz 1) * (zz 3 (sz 1) + 1)
  --> i : 18 * (mu + 361e-6) + (∑ l ∈ Finset.range 5, ∑ n ∈ Finset.range 10, mm l n ^ 2) / 2 + 2 * ∑ i ∈ Finset.range (sz 1), (g1 (i + 1) - g1 i) * (g1 (i + 1) * (|Tc 1 3 (g1 i) (g1 (i + 1))| + e1 3 (g1 i) (g1 (i + 1)))) ^ 2 < 51.76228
  --> j : ∀ i < sz 2, ga i * g3 (i + 1) ≤ wl i * (69 / 16 - g3 (i + 1));  k : ∀ i < sz 1, 0 < ode i
  --> l : ∀ i < sz 3, pot i ≤ 0;  m : ∀ j < sz 2, ∀ i < j + 1, pair i j ≤ 0
  exact FF.final ⟨⟨a.1,a.2.1,a.2.2⟩,⟨b.1,b.2.1,b.2.2⟩,⟨c.1,c.2.1,c.2.2⟩,⟨d.1,d.2.1,d.2.2⟩,e,f,g,h,j,k,l,m⟩ i
end
end
```
